# CHLiN: potential at nucleus: bounds proved in Lean

## Problem

I want rigorous lower and upper bounds on the electrons' Coulomb potential at one nucleus in the ground state of a model transition state for passing a hydrogen atom from LiH to CN. That is the mean of Σ 1/rᵢ, a positive number, where rᵢ is electron i's distance from the hydrogen nucleus at (0, 0, -1.921), in atomic units. The Hamiltonian is the nonrelativistic Coulomb one, with fixed point nuclei, whose positions the Lean file below gives in bohr. If the lowest level is degenerate, I want the least value over its real wave functions.

## Result

The exact value is between 3.149 and 13.2648. The bounds differ by 76% of the upper one.

## The claim in Lean 4

```lean
import Mathlib

open MeasureTheory

abbrev Space := EuclideanSpace ℝ (Fin 3)

/-- `N` quantum particles: their masses, their potential energy, and a condition on their wave function. -/
structure Particles (N : ℕ) where
  mass : Fin N → ℝ
  potential : (Fin N → Space) → ℝ
  Allowed : ((Fin N → Space) → ℝ) → Prop

def Particles.IsState {N : ℕ} (S : Particles N) (ψ : (Fin N → Space) → ℝ) : Prop :=
  ContDiff ℝ (⊤ : ℕ∞) ψ ∧ HasCompactSupport ψ ∧ S.Allowed ψ ∧ ∫ x, ψ x ^ 2 = 1

noncomputable def kinetic {N : ℕ} (mass : Fin N → ℝ) (ψ : (Fin N → Space) → ℝ)
    (x : Fin N → Space) : ℝ :=
  ∑ i, ∑ k, fderiv ℝ ψ x (Pi.single i (EuclideanSpace.single k 1)) ^ 2 / (2 * mass i)

noncomputable def Particles.energy {N : ℕ} (S : Particles N) (ψ : (Fin N → Space) → ℝ) : ℝ :=
  ∫ x, (kinetic S.mass ψ x + S.potential x * ψ x ^ 2)

noncomputable def Particles.groundEnergy {N : ℕ} (S : Particles N) : ℝ :=
  sInf (S.energy '' {ψ | S.IsState ψ})

/-- The Pauli principle for electrons, of which the first `up` have spin up and the rest spin down. -/
def Pauli {N : ℕ} (up : ℕ) (ψ : (Fin N → Space) → ℝ) : Prop :=
  ∀ i j : Fin N, i ≠ j → (i.val < up ↔ j.val < up) → ∀ x, ψ (x ∘ Equiv.swap i j) = -ψ x

/-- The Coulomb energy of electrons at `x`, among nuclei given as (charge, position). -/
noncomputable def coulomb {N : ℕ} (nuclei : List (ℝ × Space)) (x : Fin N → Space) : ℝ :=
  ∑ i, ((∑ j ∈ Finset.Iio i, 1 / ‖x i - x j‖) - (nuclei.map fun n => n.1 / ‖x i - n.2‖).sum)

/-- The Coulomb repulsion of the nuclei, with each pair counted once. -/
noncomputable def nuclearRepulsion : List (ℝ × Space) → ℝ
  | [] => 0
  | n :: rest => (rest.map fun m => n.1 * m.1 / ‖n.2 - m.2‖).sum + nuclearRepulsion rest

/-- `N` electrons, `up` of them with spin up, among fixed nuclei. -/
noncomputable def molecule (N up : ℕ) (nuclei : List (ℝ × Space)) : Particles N where
  mass _ := 1
  potential x := coulomb nuclei x + nuclearRepulsion nuclei
  Allowed := Pauli up

/-- The same particles, with a further condition on their wave function. -/
def Particles.restrict {N : ℕ} (S : Particles N) (P : ((Fin N → Space) → ℝ) → Prop) : Particles N :=
  { S with Allowed := fun ψ => S.Allowed ψ ∧ P ψ }

/-- The same particles, with `V` added to their potential energy. -/
def Particles.perturb {N : ℕ} (S : Particles N) (V : (Fin N → Space) → ℝ) : Particles N :=
  { S with potential := fun x => S.potential x + V x }

/-- The energy levels, by the min-max principle. They are counted from 0, with multiplicity. -/
noncomputable def Particles.level {N : ℕ} (S : Particles N) (k : ℕ) : ℝ :=
  sInf {E | ∃ ψ : Fin (k + 1) → (Fin N → Space) → ℝ, ∀ c : Fin (k + 1) → ℝ, ∑ a, c a ^ 2 = 1 →
    S.IsState (∑ a, c a • ψ a) ∧ S.energy (∑ a, c a • ψ a) ≤ E}

noncomputable def mean {N : ℕ} (f ψ : (Fin N → Space) → ℝ) : ℝ :=
  ∫ x, f x * ψ x ^ 2

/-- The value of `A` in the ground state, or its least value if there are several: the lower limit of
`A ψ` as the energy of `ψ` tends to the lowest. -/
noncomputable def Particles.groundValue {N : ℕ} (S : Particles N) (A : ((Fin N → Space) → ℝ) → ℝ) : ℝ :=
  sSup {a | ∃ ε > 0, ∀ ψ, S.IsState ψ → S.energy ψ ≤ S.groundEnergy + ε → a ≤ A ψ}

noncomputable def nuclei : List (ℝ × Space) :=
  [(3, !₂[0, 0, -5.657]), (1, !₂[0, 0, -1.921]), (6, !₂[0, 0, 2.648]),
   (7, !₂[0, 0, 0.43])]

noncomputable def quantity : ℝ :=
  (molecule 17 9 nuclei).groundValue (mean fun x => ∑ i, 1 / ‖x i - !₂[0, 0, -1.921]‖)

def Claim (bound : ℝ) : Prop :=
  bound ≤ quantity
```

## Numerical facts

These assertions were checked in ball arithmetic. The proof assumes them, as the proposition `Facts` about exact real numbers, with their definitions in the namespace `Numerics`. A body of `...` stands for an array in the certificate.

```python
bits=120
def nq() -> Nat: ...
def nr() -> Nat: ...
def nz() -> Nat: ...
def nb() -> Nat: ...
def rk(p: Nat, m: Nat) -> Nat: ...
def off(p: Nat, m: Nat) -> Nat: ...
def mu(p: Nat) -> Real: ...
def far(p: Nat) -> Real: ...
def rr(p: Nat, i: Nat) -> Real: ...
def zz(p: Nat, j: Nat) -> Real: ...
def sw(p: Nat, i: Nat, j: Nat) -> Real: ...
def kr(p: Nat, i: Nat, j: Nat) -> Real: ...
def kz(p: Nat, i: Nat, j: Nat) -> Real: ...
def qq(p: Nat, k: Nat) -> Real: ...
def zq(p: Nat, k: Nat) -> Real: ...
def sg(p: Nat, k: Nat) -> Real: ...
def bs(p: Nat, m: Nat, l: Nat, i: Nat) -> Real: ...
def fc(p: Nat, m: Nat, j: Nat, k: Nat, l: Nat) -> Real: ...
def sd(i: Nat) -> Real: ...
def al(p: Nat) -> Real: ...
def ce(p: Nat, k: Nat) -> Real: ...
def co(i: Nat, p: Nat) -> Real: ...
def bz(x: Real) -> Real:
    return boys(0,x) if x<0.0000012345 else sqrt(pi)/2*erf(sqrt(x))/sqrt(x)
def bo(x: Real) -> Real:
    return boys(1,x) if x<0.0000012345 else (bz(x)-exp(-x))/(2*x)
def KK(s: Real, d: Real) -> Real:
    return 2/sqrt(pi)/sqrt(s)*bz(d/s)
def zn(k: Nat) -> Real:
    return -5.657 if k==0 else -1.921 if k==1 else 2.648 if k==2 else 0.43
def ZZ(p: Nat, k: Nat) -> Real:
    return 3 if k==0 else (-10 if p==0 else 4.0 if p==1 else 1) if k==1 else 6 if k==2 else 7
def r2(p: Nat, i: Nat) -> Real:
    return (rr(p,i)**2+rr(p,i+1)**2)/2
def dm(p: Nat, i: Nat, j: Nat, z: Real) -> Real:
    return r2(p,i)+((zz(p,j)+zz(p,j+1))/2-z)**2
@table(2,nr(),nz(),nq())
def tb(p: Nat, i: Nat, j: Nat, k: Nat) -> Real:
    return -(2/sqrt(pi)/sqrt(sw(p,i,j)+sg(p,k))*bo(dm(p,i,j,zq(p,k))/(sw(p,i,j)+sg(p,k)))/(sw(p,i,j)+sg(p,k)))
def lo(p: Nat, i: Nat, j: Nat, k: Nat) -> Real:
    return sqrt(rr(p,i)**2+max(0,max(zz(p,j)-zn(k),zn(k)-zz(p,j+1)))**2)
def l2(p: Nat, i: Nat, j: Nat, k: Nat) -> Real:
    return rr(p,i)**2+max(0,max(zz(p,j)-zn(k),zn(k)-zz(p,j+1)))**2
def hi(p: Nat, i: Nat, j: Nat, k: Nat) -> Real:
    return sqrt(rr(p,i+1)**2+max(zn(k)-zz(p,j),zz(p,j+1)-zn(k))**2)
def nB(p: Nat, i: Nat, j: Nat, k: Nat) -> Real:
    l=lo(p,i,j,k)
    h=hi(p,i,j,k)
    return ZZ(p,k)/2/sqrt(dm(p,i,j,zn(k)))**3 if ZZ(p,k)<0 else 0 if l2(p,i,j,k)<0.000000000001 else ZZ(p,k)/(l*h*(l+h))
def nA(p: Nat, i: Nat, j: Nat, k: Nat) -> Real:
    l=lo(p,i,j,k)
    h=hi(p,i,j,k)
    return -ZZ(p,k)*3/2/sqrt(dm(p,i,j,zn(k))) if ZZ(p,k)<0 else 0 if l2(p,i,j,k)<0.000000000001 else -ZZ(p,k)*(l*l+l*h+h*h)/(l*h*(l+h))
def nS(p: Nat, i: Nat, j: Nat, k: Nat) -> Real:
    return 0 if ZZ(p,k)<0 else ZZ(p,k) if l2(p,i,j,k)<0.000000000001 else 0
@table(2,nr(),nz())
def cA(p: Nat, i: Nat, j: Nat) -> Real:
    return sum(qq(p,k)*(KK(sw(p,i,j)+sg(p,k),dm(p,i,j,zq(p,k)))+tb(p,i,j,k)*(zq(p,k)**2-dm(p,i,j,zq(p,k)))) for k in range(nq()))-KK(sw(p,i,j)+sw(p,i,j),0)/2+sum(nA(p,i,j,k)+nB(p,i,j,k)*zn(k)**2 for k in range(4))-mu(p)
@table(2,nr(),nz())
def cB(p: Nat, i: Nat, j: Nat) -> Real:
    return sum(qq(p,k)*tb(p,i,j,k) for k in range(nq()))+sum(nB(p,i,j,k) for k in range(4))
@table(2,nr(),nz())
def cC(p: Nat, i: Nat, j: Nat) -> Real:
    return sum(-2*qq(p,k)*tb(p,i,j,k)*zq(p,k) for k in range(nq()))+sum(-2*nB(p,i,j,k)*zn(k) for k in range(4))
@table(2,nr(),nz())
def cS(p: Nat, i: Nat, j: Nat) -> Real:
    return sum(nS(p,i,j,k) for k in range(4))
@table(2,nr(),nz())
def Pr(p: Nat, i: Nat, j: Nat) -> Real:
    a=rr(p,i)
    b=rr(p,i+1)
    c=zz(p,j)
    e=zz(p,j+1)
    return abs(cB(p,i,j))*(b-a)**2*(a+b)/8+abs(cS(p,i,j))*(b-a)/(a+b)
@table(2,nr(),nz())
def Pz(p: Nat, i: Nat, j: Nat) -> Real:
    a=rr(p,i)
    b=rr(p,i+1)
    c=zz(p,j)
    e=zz(p,j+1)
    return (e-c)**2/4*(abs(cC(p,i,j)+cB(p,i,j)*(c+e))/2+abs(cB(p,i,j))*(e-c)/6)
@table(2,nr(),nz())
def vv(p: Nat, i: Nat, j: Nat) -> Real:
    a=rr(p,i)
    b=rr(p,i+1)
    c=zz(p,j)
    e=zz(p,j+1)
    return cA(p,i,j)+(cB(p,i,j)*((a**2+b**2)/2)-2*cS(p,i,j)/(a+b)-Pr(p,i,j)*kr(p,i,j))+(cB(p,i,j)*(c*c+c*e+e*e)/3+cC(p,i,j)*(c+e)/2-Pz(p,i,j)*kz(p,i,j))
@table(2,nr(),nz())
def xr(p: Nat, i: Nat, j: Nat) -> Real:
    a=rr(p,i)
    b=rr(p,i+1)
    c=zz(p,j)
    e=zz(p,j+1)
    return 1/2-Pr(p,i,j)/kr(p,i,j)-max(-vv(p,i,j),0)*((b-a)**2/12*(1+b/(a+b)))
@table(2,nr(),nz())
def xz(p: Nat, i: Nat, j: Nat) -> Real:
    a=rr(p,i)
    b=rr(p,i+1)
    c=zz(p,j)
    e=zz(p,j+1)
    return 1/2-Pz(p,i,j)/kz(p,i,j)-max(-vv(p,i,j),0)*((e-c)**2/8)
@table(2,nr(),nz())
def vol(p: Nat, i: Nat, j: Nat) -> Real:
    a=rr(p,i)
    b=rr(p,i+1)
    c=zz(p,j)
    e=zz(p,j+1)
    return (b**2-a**2)/2*(e-c)
@table(2,nr(),nz())
def gL(p: Nat, i: Nat, j: Nat) -> Real:
    a=rr(p,i)
    b=rr(p,i+1)
    c=zz(p,j)
    e=zz(p,j+1)
    return vol(p,i,j)*xr(p,i,j)*(6*a/((b-a)**2*(2*a+b)))
@table(2,nr(),nz())
def gR(p: Nat, i: Nat, j: Nat) -> Real:
    a=rr(p,i)
    b=rr(p,i+1)
    c=zz(p,j)
    e=zz(p,j+1)
    return vol(p,i,j)*xr(p,i,j)*(6*b/((b-a)**2*(2*b+a)))
@table(2,nr(),nz())
def gZ(p: Nat, i: Nat, j: Nat) -> Real:
    a=rr(p,i)
    b=rr(p,i+1)
    c=zz(p,j)
    e=zz(p,j+1)
    return vol(p,i,j)*xz(p,i,j)*(2/(e-c)**2)
def ser(x: Real, y: Real) -> Real:
    return x*y/(x+y)
def cr(p: Nat, i: Nat, j: Nat) -> Real:
    return ser(gR(p,i,j),gL(p,i+1,j))
def cz(p: Nat, i: Nat, j: Nat) -> Real:
    return ser(gZ(p,i,j),gZ(p,i,j+1)) if j+1<nz() else 0
def FF(p: Nat, m: Nat, k: Nat, i: Nat, j: Nat) -> Real:
    return sum(fc(p,m,j,k,l)*bs(p,m,l,i) for l in range(22))
def BB(p: Nat, m: Nat, l: Nat, a: Nat) -> Real:
    return (bs(p,m,l,a) if l<22 else 0) if a<nr() else (1 if a+22==l+nr() else 0)
def SB(p: Nat, m: Nat, j: Nat, l: Nat, b: Nat) -> Real:
    return sum(sd(off(p,m)+(j-1)*((22+rk(p,m))*(23+rk(p,m))//2)+(l*(l+1)//2+t if t<l else t*(t+1)//2+l))*BB(p,m,t,b) for t in range(22+rk(p,m))) if 0<j and j<nz() else 0
def EE(p: Nat, m: Nat, j: Nat, k: Nat, a: Nat) -> Real:
    return (FF(p,m,k,a,j) if a<nr() else 0)+(1.0 if a==nr()+k else 0)-(1.0 if a==nr()+rk(p,m)+(nr()+k) else 0)
@table(2,3,nz()+1,34,nr()+12)
def ST(p: Nat, m: Nat, j: Nat, l: Nat, b: Nat) -> Real:
    return SB(p,m,j,l,b) if l<22+rk(p,m) else 0
def SS(p: Nat, m: Nat, j: Nat, a: Nat, b: Nat) -> Real:
    return (10000000 if a==b and nr()<=a else 0) if j==0 else (-1 if a==b else 0) if j==nz() else 0 if b<a else (1.0 if a==b else 2.0)*(sum(bs(p,m,l,a)*ST(p,m,j,l,b) for l in range(22)) if a<nr() else ST(p,m,j,a+22-nr(),b))
def dg(p: Nat, m: Nat, i: Nat, j: Nat) -> Real:
    return vol(p,i,j)*vv(p,i,j)+real(m)**2*(vol(p,i,j)/2/r2(p,i))
@table(2,2,nz(),12,2*nr()+24)
def ET(p: Nat, m: Nat, j: Nat, k: Nat, a: Nat) -> Real:
    return EE(p,m,j,k,a) if k<rk(p,m) else 0
def MM(p: Nat, m: Nat, j: Nat, a: Nat, b: Nat) -> Real:
    N=nr()+rk(p,m)
    return ((SS(p,m,j,a,b) if b<N else 0) if a<N else (0 if b<N else -SS(p,m,j+1,a-N,b-N)))+((dg(p,m,a,j) if b==a else 0) if a<nr() else 0)+(((cr(p,a,j) if b==a else 0)-(2*cr(p,a,j) if b==a+1 else 0) if a<nr()-1 else 0)+((cr(p,a-1,j) if b==a else 0) if 1<=a and a-1<nr()-1 else 0))+(((cz(p,a,j) if b==a else 0)-(2*cz(p,a,j) if b==a+N else 0) if a<nr() else 0)+((cz(p,a-N,j) if b==a else 0) if N<=a and a-N<nr() else 0))+10000000*sum(ET(p,m,j,k,a)*ET(p,m,j,k,b) for k in range(rk(p,m)))
def tr(p: Nat, m: Nat) -> Real:
    return sum(FF(p,m,k,i,j)**2/vol(p,i,j) for k in range(rk(p,m)) for j in range(nz()) for i in range(nr()))
def low(p: Nat) -> Real:
    return 17*mu(p)-2*(tr(p,0)+2*tr(p,1))-sum(qq(p,k)*qq(p,l)*KK(sg(p,k)+sg(p,l),(zq(p,k)-zq(p,l))**2) for k in range(nq()) for l in range(nq()))/2
@table(nb(),nb())
def ps(p: Nat, q: Nat) -> Real:
    return 1/(al(p)+al(q))
@table(nb(),nb(),3)
def pc(p: Nat, q: Nat, k: Nat) -> Real:
    return (al(p)*ce(p,k)+al(q)*ce(q,k))/(al(p)+al(q))
@table(nb(),nb())
def ov(p: Nat, q: Nat) -> Real:
    return prod(sqrt(pi*ps(p,q))*exp(-(al(p)*al(q)/(al(p)+al(q)))*(ce(p,k)-ce(q,k))**2) for k in range(3))
def ki(p: Nat, q: Nat, k: Nat) -> Real:
    return 4*al(p)*al(q)*ov(p,q)*(ps(p,q)/2+(pc(p,q,k)-ce(p,k))*(pc(p,q,k)-ce(q,k)))
@table(nb(),nb(),4)
def att(p: Nat, q: Nat, k: Nat) -> Real:
    return ov(p,q)*KK(ps(p,q),pc(p,q,0)**2+pc(p,q,1)**2+(pc(p,q,2)-zn(k))**2)
@table(17,nb())
def gs(i: Nat, r: Nat) -> Real:
    return co(i,r)-sum((sum(co(i,p)*gs(j,q)*ov(p,q) for p in range(nb()) for q in range(nb()))/sum(gs(j,p)*gs(j,q)*ov(p,q) for p in range(nb()) for q in range(nb())) if i//9==j//9 else 0)*gs(j,r) for j in range(i))
@table(17)
def nn(i: Nat) -> Real:
    return sum(gs(i,p)*gs(i,q)*ov(p,q) for p in range(nb()) for q in range(nb()))
@table(17,nb())
def oc(i: Nat, p: Nat) -> Real:
    return gs(i,p)/sqrt(nn(i))
@table(2,nb(),nb())
def den(s: Nat, p: Nat, q: Nat) -> Real:
    return sum(oc(i,p)*oc(i,q) if i//9==s else 0 for i in range(17))
def e1() -> Real:
    return sum(sum(sum(oc(i,p)*oc(i,q)*ki(p,q,k) for p in range(nb()) for q in range(nb())) for k in range(3))/2-sum(ZZ(2,k)*sum(oc(i,p)*oc(i,q)*att(p,q,k) for p in range(nb()) for q in range(nb())) for k in range(4)) for i in range(17))
def eri(p: Nat, q: Nat, r: Nat, s: Nat) -> Real:
    return ov(p,q)*ov(r,s)*KK(ps(p,q)+ps(r,s),sum((pc(p,q,k)-pc(r,s,k))**2 for k in range(3)))
def e2() -> Real:
    return sum(((den(0,p,q)+den(1,p,q))*(den(0,r,s)+den(1,r,s))-den(0,p,s)*den(0,r,q)-den(1,p,s)*den(1,r,q))*eri(p,q,r,s) for p in range(nb()) for q in range(nb()) for r in range(nb()) for s in range(nb()))
upp=show(e1()+e2()/2)
assert 0<nr() and 0<nz()
assert all(rr(p,0)==0 and 0<far(p) and far(p)<rr(p,nr()) and all(zz(p,0)+far(p)<zn(k) and zn(k)+far(p)<zz(p,nz()) for k in range(4)) and mu(p)+KK(2000000,0)/2+sum(max(ZZ(p,k),0)/far(p) for k in range(4))<0 for p in range(2))
assert all(rr(p,i)<rr(p,i+1) and 0<=rr(p,i) for p in range(2) for i in range(nr()))
assert all(zz(p,j)<zz(p,j+1) for p in range(2) for j in range(nz()))
assert all(0<=qq(p,k) and 0<sg(p,k) for p in range(2) for k in range(nq()))
assert all(0<sw(p,i,j) and 0<kr(p,i,j) and 0<kz(p,i,j) and 0<xr(p,i,j) and 0<xz(p,i,j) for p in range(2) for i in range(nr()) for j in range(nz()))
assert all(0<al(p) for p in range(nb())) and all(0<nn(i) for i in range(17))
assert 3.149<show((low(0)-upp)/11) and show((upp-low(1))/3.0)<13.2648
assert all(rk(p,2)==0 for p in range(2))
assert all(psd(nr()+rk(p,m)+(nr()+rk(p,m)),lambda a,b: MM(p,m,j,a,b)) for p in range(2) for m in range(3) for j in range(nz()))
```

## Proof

Comments that start with `-->` or `/->` are Lean's own output: what is new in the first goal and its hypotheses before the next tactic, apart from very long entries. In them, … is a subterm that hasn't changed since that goal or hypothesis was last shown.

```lean
-- Left out here: 13 repetitive declarations (HI, add, sub, …, ae).
noncomputable section
open MeasureTheory Real Finset Numerics
def g1 (s c x : ℝ) := exp (-(x-c)^2/s)/√(π*s)
lemma g1m {s : ℝ} (h : 0<s) (c A B C : ℝ) : HI (fun x => (A+B*(x-c)+C*(x-c)^2)*g1 s c x) (A+C*s/2) := by
  have i (n : ℕ) : Integrable fun x : ℝ => x^n*exp (-s⁻¹*x^2) := by
    simpa using integrable_rpow_mul_exp_neg_mul_sq (inv_pos.2 h) (s:=n) (by linarith [n.cast_nonneg (α:=ℝ)])
  have h0 : HI (fun x : ℝ => exp (-s⁻¹*x^2)) √(π*s) := ⟨by simpa using i 0,by rw [integral_gaussian]; /-> ⊢ √(π / s⁻¹) = √(π * s) -/ simp⟩
  have d (n : ℕ) : HI (fun x : ℝ => n*(x^(n-1)*exp (-s⁻¹*x^2))-2/s*(x^(n+1)*exp (-s⁻¹*x^2))) 0 := by
    have j := ((i (n-1)).const_mul n).sub ((i (n+1)).const_mul (2/s))
    --> j : Integrable ((fun x => ↑n * (x ^ (n - 1) * rexp (-s⁻¹ * x ^ 2))) - fun x => 2 / s * (x ^ (n + 1) * rexp (-s⁻¹ * x ^ 2))) volume
    refine ⟨j,integral_eq_zero_of_hasDerivAt_of_integrable (fun x => ?_) j (i n)⟩
    --> x : ℝ  ⊢ HasDerivAt (fun x => x ^ n * rexp (-s⁻¹ * x ^ 2)) (… - …) x
    exact ((hasDerivAt_pow n x).mul ((hasDerivAt_pow 2 x).const_mul (-s⁻¹)).exp).congr_deriv (by norm_num; /-> ⊢ ↑n * x ^ (n - 1) * rexp (-(s⁻¹ * x ^ 2)) + -(x ^ n * (rexp (-(s⁻¹ * x ^ 2)) * (s⁻¹ * (2 * x)))) = ↑n * (x ^ (n - 1) * rexp (-(s⁻¹ * x ^ 2))) - 2 / s * (x ^ (n + 1) * rexp (-(s⁻¹ * x ^ 2))) -/ ring)
  have k := (((h0.mul (A+C*s/2)).sub ((d 0).mul (B*s/2))).sub ((d 1).mul (C*s/2))).div √(π*s)
  --> k : HI (fun x => ((A + C * s / 2) * rexp (-s⁻¹ * x ^ 2) - B * s / 2 * (↑0 * (x ^ (0 - 1) * rexp (-s⁻¹ * x ^ 2)) - 2 / s * (x ^ (0 + 1) * rexp (-s⁻¹ * x ^ 2))) - C * s / 2 * (↑1 * (x ^ (1 - 1) * rexp (-s⁻¹ * x ^ 2)) - 2 / s * (x ^ (1 + 1) * rexp (-s⁻¹ * x ^ 2)))) / √(π * s)) (((A + C * s / 2) * √(π * s) - B * s / 2 * 0 - C * s / 2 * 0) / √(π * s))
  refine HI.cg ⟨k.1.comp_sub_right c,Eq.trans (by apply integral_sub_right_eq_self (μ:=volume) (fun x : ℝ => ((A+C*s/2)*exp (-s⁻¹*x^2)-B*s/2*((0:ℕ)*(x^(0-1)*exp (-s⁻¹*x^2))-2/s*(x^(0+1)*exp (-s⁻¹*x^2)))-C*s/2*((1:ℕ)*(x^(1-1)*exp (-s⁻¹*x^2))-2/s*(x^(1+1)*exp (-s⁻¹*x^2))))/√(π*s)) c) k.2⟩ (fun x => ?_) ?_
  --> x : ℝ
  --> ⊢ … = ((A + C * s / 2) * rexp (-s⁻¹ * (x - c) ^ 2) - B * s / 2 * (↑0 * ((x - c) ^ (0 - 1) * rexp (-s⁻¹ * (x - c) ^ 2)) - 2 / s * ((x - c) ^ (0 + 1) * rexp (-s⁻¹ * (x - c) ^ 2))) - C * s / 2 * (↑1 * ((x - c) ^ (1 - 1) * rexp (-s⁻¹ * (x - c) ^ 2)) - 2 / s * ((x - c) ^ (1 + 1) * rexp (-s⁻¹ * (x - c) ^ 2)))) / √(π * s)
  · rw [g1,show -(x-c)^2/s = -s⁻¹*(x-c)^2 by ring]; generalize exp _ = E; norm_num; field_simp; /-> E : ℝ  ⊢ (A + B * (x - c) + (x - c) ^ 2 * C) * E * 2 = E * (A * 2 + C * s + B * (x - c) * 2 - C * (s - (x - c) ^ 2 * 2)) -/ ring
  --> ⊢ A + C * s / 2 = ((A + C * s / 2) * √(π * s) - B * s / 2 * 0 - C * s / 2 * 0) / √(π * s)
  · field_simp; /-> ⊢ (A * 2 + C * s) * √(s * π) = (A * 2 + C * s) * √(s * π) - s * B * 0 - C * s * 0 -/ ring
lemma g1i {s : ℝ} (h : 0<s) (c : ℝ) : HI (g1 s c) 1 := by simpa using g1m h c 1 0 0
lemma HI.sp {f : Fin 3 → ℝ → ℝ} {a : Fin 3 → ℝ} (h : ∀ i, HI (f i) (a i)) : HI (fun x : Space => ∏ i, f i (x i)) (∏ i, a i) :=
  (HI.pi h).comp (MeasurableEquiv.toLp 2 _).symm (PiLp.volume_preserving_ofLp _)
def gg (s d : ℝ) := exp (-d/s)/√(π*s)^3
lemma gg0 (s d) : 0 ≤ gg s d := by unfold gg; positivity
lemma nsq (x y : Space) : ‖x-y‖^2 = (x 0-y 0)^2+(x 1-y 1)^2+(x 2-y 2)^2 := by simp [EuclideanSpace.norm_sq_eq,Fin.sum_univ_three]
lemma ggp (s) (x c : Space) : gg s (‖x-c‖^2) = ∏ k, g1 s (c k) (x k) := by
  simp only [gg,nsq,g1,Fin.prod_univ_three,neg_add,add_div,exp_add]; /-> ⊢ rexp (-(x.ofLp 0 - c.ofLp 0) ^ 2 / s) * rexp (-(x.ofLp 1 - c.ofLp 1) ^ 2 / s) * rexp (-(x.ofLp 2 - c.ofLp 2) ^ 2 / s) / √(π * s) ^ 3 = rexp (-(x.ofLp 0 - c.ofLp 0) ^ 2 / s) / √(π * s) * (rexp (-(x.ofLp 1 - c.ofLp 1) ^ 2 / s) / √(π * s)) * (rexp (-(x.ofLp 2 - c.ofLp 2) ^ 2 / s) / √(π * s)) -/ ring
lemma ggi {s : ℝ} (h : 0<s) (c : Space) : HI (fun x => gg s (‖x-c‖^2)) 1 := (HI.sp fun k => g1i h (c k)).cg (fun _ => ggp ..) (by simp)
lemma g1c {s t : ℝ} (h : 0<s) (k : 0<t) (c d) : HI (fun x => g1 s c x*g1 t d x) (g1 (s+t) d c) := by
  refine ((g1i (s:=s*t/(s+t)) (by positivity) ((t*c+s*d)/(s+t))).mul (g1 (s+t) d c)).cg (fun x => ?_) (by simp)
  --> x : ℝ  ⊢ g1 s c x * g1 t d x = g1 (s + t) d c * g1 (s * t / (s + t)) ((t * c + s * d) / (s + t)) x
  simp only [g1,div_mul_div_comm,← exp_add]
  --> ⊢ rexp (-(x - c) ^ 2 / s + -(x - d) ^ 2 / t) / (√(π * s) * √(π * t)) = rexp (-(c - d) ^ 2 / (s + t) + -(x - (t * c + s * d) / (s + t)) ^ 2 / (s * t / (s + t))) / (√(π * (s + t)) * √(π * (s * t / (s + t))))
  rw [← sqrt_mul (by positivity),← sqrt_mul (by positivity)]
  --> ⊢ … / √(π * s * (π * t)) = … / √(π * (s + t) * (π * (s * t / (s + t))))
  congr 2 <;> field_simp; /-> ⊢ (-((x - c) ^ 2 * t) + -(s * (x - d) ^ 2)) * (s + t) = -(s * t * (c - d) ^ 2) + -(x * (s + t) - (c * t + s * d)) ^ 2 -/ ring
lemma ggc {s t : ℝ} (h : 0<s) (k : 0<t) (c d : Space) : HI (fun x => gg s (‖x-c‖^2)*gg t (‖x-d‖^2)) (gg (s+t) (‖c-d‖^2)) := by
  simp only [ggp,← prod_mul_distrib]; exact HI.sp fun i => g1c h k (c i) (d i)
lemma bze (x) : bz x=boys 0 x := by
  unfold bz; split_ifs with h; /-> h : x < 12345e-10  ⊢ boys 0 x = boys 0 x -/ rfl
  --> h : ¬x < 12345e-10  ⊢ √π / 2 * erf √x / √x = boys 0 x
  have p : 0<x := by linarith
  have := intervalIntegral.smul_integral_comp_mul_left (a:=0) (b:=1) (fun t => exp (-t^2)) √x
  --> this : √x • ∫ (x_1 : ℝ) in 0..1, rexp (-(√x * x_1) ^ 2) = ∫ (x : ℝ) in √x * 0..√x * 1, rexp (-x ^ 2)
  rw [mul_zero,mul_one] at this
  --> this : √x • ∫ (x_1 : ℝ) in 0..1, rexp (-(√x * x_1) ^ 2) = ∫ (x : ℝ) in 0..√x, rexp (-x ^ 2)
  rw [Numerics.erf,← this]; simp [boys,mul_pow,sq_sqrt p.le]; /-> ⊢ √π / 2 * (2 / √π * (√x * ∫ (x_1 : ℝ) in 0..1, rexp (-(x * x_1 ^ 2)))) / √x = ∫ (t : ℝ) in 0..1, rexp (-(x * t ^ 2)) -/ field_simp
lemma boe (x) : bo x=boys 1 x := by
  unfold bo; split_ifs with h; /-> h : x < 12345e-10  ⊢ boys 1 x = boys 1 x -/ rfl
  --> h : ¬x < 12345e-10  ⊢ (bz x - rexp (-x)) / (2 * x) = boys 1 x
  have p : 0<x := by linarith
  have := intervalIntegral.integral_eq_sub_of_hasDerivAt (a:=0) (b:=1) (f:=fun t => t*exp (-x*t^2)) (f':=fun t => t^(2*0)*exp (-x*t^2)-2*x*(t^(2*1)*exp (-x*t^2))) (fun t _ => ((hasDerivAt_id' t).mul ((hasDerivAt_pow 2 t).const_mul (-x)).exp).congr_deriv (by norm_num; ring)) (by apply Continuous.intervalIntegrable; /-> ⊢ Continuous fun t => t ^ (2 * 0) * rexp (-x * t ^ 2) - 2 * x * (t ^ (2 * 1) * rexp (-x * t ^ 2)) -/ fun_prop)
  rw [intervalIntegral.integral_sub (by apply Continuous.intervalIntegrable; fun_prop) (by apply Continuous.intervalIntegrable; fun_prop),intervalIntegral.integral_const_mul] at this
  change boys 0 x-2*x*boys 1 x=_ at this
  --> this : boys 0 x - 2 * x * boys 1 x = 1 * rexp (-x * 1 ^ 2) - 0 * rexp (-x * 0 ^ 2)
  simp at this; rw [bze,div_eq_iff (by positivity)]; /-> this : boys 0 x - 2 * x * boys 1 x = rexp (-x)  ⊢ boys 0 x - rexp (-x) = boys 1 x * (2 * x) -/ linarith
lemma KKe {s : ℝ} (h : 0<s) (d) : KK s d = 2/√π*∫ t in 0..(√s)⁻¹, exp (-d*t^2) := by
  have := intervalIntegral.smul_integral_comp_mul_left (a:=0) (b:=1) (fun t => exp (-d*t^2)) (√s)⁻¹
  --> this : (√s)⁻¹ • ∫ (x : ℝ) in 0..1, rexp (-d * ((√s)⁻¹ * x) ^ 2) = ∫ (x : ℝ) in (√s)⁻¹ * 0..(√s)⁻¹ * 1, rexp (-d * x ^ 2)
  rw [mul_zero,mul_one] at this
  --> this : (√s)⁻¹ • ∫ (x : ℝ) in 0..1, rexp (-d * ((√s)⁻¹ * x) ^ 2) = ∫ (x : ℝ) in 0..(√s)⁻¹, rexp (-d * x ^ 2)
  rw [← this]; simp only [KK,bze,boys,mul_pow,inv_pow,sq_sqrt h.le]; simp [div_eq_mul_inv,mul_assoc]
def Kt (s d : ℝ) := ∫ t in Set.Ioi 0, π*gg (s+t) d
lemma gge {s : ℝ} (h : 0<s) (d) : π*gg s d = exp (-d/s)/(√π*s*√s) := by
  rw [gg,pow_succ,sq_sqrt (by positivity),sqrt_mul pi_pos.le]; /-> ⊢ π * (rexp (-d / s) / (π * s * (√π * √s))) = rexp (-d / s) / (√π * s * √s) -/ field_simp
lemma KKt {s : ℝ} (h : 0<s) (d) : IntegrableOn (fun t => π*gg (s+t) d) (Set.Ioi 0) ∧ Kt s d = KK s d := by
  have D := fun y => ((by fun_prop : Continuous fun t : ℝ => exp (-d*t^2)).integral_hasStrictDerivAt 0 y).hasDerivAt
  --> D : ∀ (y : ℝ), HasDerivAt (fun u => ∫ (x : ℝ) in 0..u, rexp (-d * x ^ 2)) (rexp (-d * y ^ 2)) y
  have a : ∀ t ∈ Set.Ici (0:ℝ), HasDerivAt (fun t => -(2/√π)*∫ t in 0..(√(s+t))⁻¹, exp (-d*t^2)) (π*gg (s+t) d) t := by
    intro t (ht : 0≤t)
    --> t : ℝ;  ht : 0 ≤ t
    have p : 0<s+t := by positivity
    refine (((D _).comp t ((((hasDerivAt_id' t).const_add s).sqrt p.ne').inv (by positivity))).const_mul _).congr_deriv ?_
    --> ⊢ -(2 / √π) * (rexp (-d * (fun y => √(s + y))⁻¹ t ^ 2) * (-(1 / (2 * √(s + t))) / √(s + t) ^ 2)) = π * gg (s + t) d
    simp only [gge p,Pi.inv_apply,inv_pow,sq_sqrt p.le]; /-> ⊢ -(2 / √π) * (rexp (-d * (s + t)⁻¹) * (-(1 / (2 * √(s + t))) / (s + t))) = rexp (-d / (s + t)) / (√π * (s + t) * √(s + t)) -/ field_simp
  have b := ((D 0).continuousAt.tendsto.comp (tendsto_inv_atTop_zero.comp (tendsto_sqrt_atTop.comp (Filter.tendsto_atTop_add_const_left _ s Filter.tendsto_id)))).const_mul (-(2/√π))
  --> b : Filter.Tendsto (fun x => -(2 / √π) * ((fun u => ∫ (x : ℝ) in 0..u, rexp (-d * x ^ 2)) ∘ (fun r => r⁻¹) ∘ (fun x => √x) ∘ fun x => s + id x) x) Filter.atTop (nhds (-(2 / √π) * ∫ (x : ℝ) in 0..0, rexp (-d * x ^ 2)))
  have c : ∀ t ∈ Set.Ioi (0:ℝ), 0≤π*gg (s+t) d := fun t _ => mul_nonneg pi_pos.le (gg0 ..)
  exact ⟨integrableOn_Ioi_deriv_of_nonneg' a c b,by rw [Kt,integral_Ioi_of_hasDerivAt_of_nonneg' a c b,KKe h]; /-> ⊢ (-(2 / √π) * ∫ (x : ℝ) in 0..0, rexp (-d * x ^ 2)) - -(2 / √π) * ∫ (t : ℝ) in 0..(√(s + 0))⁻¹, rexp (-d * t ^ 2) = 2 / √π * ∫ (t : ℝ) in 0..(√s)⁻¹, rexp (-d * t ^ 2) -/ simp⟩
lemma gio {r : ℝ} (h : 0≤r) : 2/√π*∫ t in Set.Ioi (0:ℝ), exp (-r^2*t^2) = 1/r := by
  rw [integral_gaussian_Ioi,sqrt_div pi_pos.le,sqrt_sq h]; field_simp
lemma Kt0 {r : ℝ} (h : 0≤r) : Kt 0 (r^2) = 1/r := by
  rw [← gio h,← integral_const_mul,Kt,← integral_comp_rpow_Ioi _ (p:= -2) (by norm_num)]
  --> ⊢ ∫ (x : ℝ) in Set.Ioi 0, (|(-2)| * x ^ (-2 - 1)) • (π * gg (0 + x ^ (-2)) (r ^ 2)) = ∫ (a : ℝ) in Set.Ioi 0, 2 / √π * rexp (-r ^ 2 * a ^ 2)
  refine setIntegral_congr_fun measurableSet_Ioi fun t (ht : 0<t) => ?_
  --> t : ℝ;  ht : 0 < t
  --> ⊢ (|(-2)| * t ^ (-2 - 1)) • (π * gg (0 + t ^ (-2)) (r ^ 2)) = 2 / √π * rexp (-r ^ 2 * t ^ 2)
  simp only [zero_add]; rw [gge (by positivity)]; norm_num [sqrt_sq ht.le,zpow_ofNat]; /-> ⊢ 2 * (t ^ 3)⁻¹ * (rexp (-(r ^ 2 * t ^ 2)) / (√π * (t ^ 2)⁻¹ * t⁻¹)) = 2 / √π * rexp (-(r ^ 2 * t ^ 2)) -/ field_simp
lemma KKle {s r : ℝ} (h : 0<s) (k : 0<r) : KK s (r^2) ≤ 1/r := by
  rw [KKe h,← gio k.le,intervalIntegral.integral_of_le (by positivity)]
  --> ⊢ 2 / √π * ∫ (x : ℝ) in Set.Ioc 0 (√s)⁻¹, rexp (-r ^ 2 * x ^ 2) ∂volume ≤ 2 / √π * ∫ (t : ℝ) in Set.Ioi 0, rexp (-r ^ 2 * t ^ 2)
  refine mul_le_mul_of_nonneg_left (setIntegral_mono_set (integrable_exp_neg_mul_sq (by positivity)).integrableOn (.of_forall fun _ => (exp_pos _).le) (.of_forall fun _ h => h.1)) (by positivity)
lemma KK0 {s : ℝ} (h : 0<s) (d) : 0≤KK s d := by rw [← (KKt h d).2]; /-> ⊢ 0 ≤ Kt s d -/ exact integral_nonneg fun _ => mul_nonneg pi_pos.le (gg0 ..)
lemma fub {F : ℝ → Space → ℝ} {G : ℝ → ℝ} (m : Measurable fun p : ℝ × Space => F p.1 p.2) (p : ∀ t x, 0≤F t x) (h : ∀ t>0, HI (F t) (G t)) (i : IntegrableOn G (Set.Ioi 0)) : HI (fun x => ∫ t in Set.Ioi 0, F t x) (∫ t in Set.Ioi 0, G t) := by
  have a : ∀ᵐ t ∂volume.restrict (Set.Ioi 0), HI (F t) (G t) := ae_restrict_of_forall_mem measurableSet_Ioi h
  have I : Integrable (fun p : ℝ × Space => F p.1 p.2) ((volume.restrict (Set.Ioi 0)).prod volume) :=
    (integrable_prod_iff m.aestronglyMeasurable).2 ⟨a.mono fun _ h => h.1,Integrable.congr i (a.mono fun t h => by simp [abs_of_nonneg (p _ _),h.2])⟩
  exact ⟨I.integral_prod_right,(integral_integral_swap I).symm.trans (integral_congr_ae (a.mono fun _ h => h.2))⟩
lemma smear {s t : ℝ} (h : 0<s) (k : 0≤t) (c d : Space) : HI (fun x => gg s (‖x-c‖^2)*Kt t (‖x-d‖^2)) (KK (s+t) (‖c-d‖^2)) := by
  have K := KKt (s:=s+t) (by positivity) (‖c-d‖^2)
  --> K : IntegrableOn (fun t_1 => π * gg (s + t + t_1) (‖c - d‖ ^ 2)) (Set.Ioi 0) volume ∧ Kt (s + t) (‖c - d‖ ^ 2) = KK (s + t) (‖c - d‖ ^ 2)
  refine (fub (F:=fun u x => gg s (‖x-c‖^2)*(π*gg (t+u) (‖x-d‖^2))) (by unfold gg; fun_prop) (by intros; unfold gg; positivity) (fun u hu => ?_) K.1).cg (fun x => (integral_const_mul ..).symm) K.2.symm
  --> u : ℝ;  hu : u > 0
  --> ⊢ HI (fun x => gg s (‖x - c‖ ^ 2) * (π * gg (t + u) (‖x - d‖ ^ 2))) (π * gg (s + t + u) (‖c - d‖ ^ 2))
  exact ((ggc h (t:=t+u) (by positivity) c d).mul π).cg (fun x => by ring) (by rw [add_assoc])
lemma gnuc {s : ℝ} (h : 0<s) (c d : Space) : HI (fun x => gg s (‖x-c‖^2)*(1/‖x-d‖)) (KK s (‖c-d‖^2)) := by
  simpa only [Kt0 (norm_nonneg _),add_zero] using smear h le_rfl c d
lemma geri {s t : ℝ} (h : 0<s) (k : 0<t) (c d : Space) : HI (fun x : Space × Space => gg s (‖x.1-c‖^2)*gg t (‖x.2-d‖^2)*(1/‖x.1-x.2‖)) (KK (s+t) (‖c-d‖^2)) := by
  set F := fun x : Space × Space => gg s (‖x.1-c‖^2)*gg t (‖x.2-d‖^2)*(1/‖x.1-x.2‖)
  --> ⊢ HI F (KK (s + t) (‖c - d‖ ^ 2))
  have a x : HI (fun y => F (x,y)) (gg s (‖x-c‖^2)*Kt t (‖x-d‖^2)) := ((gnuc k d x).mul (gg s (‖x-c‖^2))).cg (fun y => by simp only [F,norm_sub_rev x y,mul_assoc]) (by rw [(KKt k _).2,norm_sub_rev x d])
  have b x : ‖F x‖ = F x := norm_of_nonneg (by unfold F gg; /-> x : Space × Space  ⊢ 0 ≤ rexp (-‖x.1 - c‖ ^ 2 / s) / √(π * s) ^ 3 * (rexp (-‖x.2 - d‖ ^ 2 / t) / √(π * t) ^ 3) * (1 / ‖x.1 - x.2‖) -/ positivity)
  have S := smear h k.le c d
  --> S : HI (fun x => gg s (‖x - c‖ ^ 2) * Kt t (‖x - d‖ ^ 2)) (KK (s + t) (‖c - d‖ ^ 2))
  have I : Integrable F (volume.prod volume) := (integrable_prod_iff (Measurable.aestronglyMeasurable (by unfold F gg; fun_prop))).2 ⟨.of_forall fun x => (a x).1,by simpa only [b,(a _).2] using S.1⟩
  exact ⟨I,(integral_prod _ I).trans (by simpa only [(a _).2] using S.2)⟩
lemma Kpsd {ι : Type*} (T : Finset ι) (q s : ι → ℝ) (c : ι → Space) (h : ∀ i ∈ T, 0<s i) : 0 ≤ ∑ i ∈ T, ∑ j ∈ T, q i*q j*KK (s i+s j) (‖c i-c j‖^2) := by
  have H := @HI.sum ℝ ι ⟨volume.restrict (Set.Ioi 0)⟩ T _ _ fun i hi => @HI.sum ℝ ι ⟨volume.restrict (Set.Ioi 0)⟩ T _ _ fun j hj => @HI.mul ℝ ⟨volume.restrict (Set.Ioi 0)⟩ _ _ (KKt (add_pos (h i hi) (h j hj)) (‖c i-c j‖^2)) (q i*q j)
  --> H : HI (fun x => ∑ i ∈ T, ∑ i_1 ∈ T, q i * q i_1 * (π * gg (s i + s i_1 + x) (‖c i - c i_1‖ ^ 2))) (∑ i ∈ T, ∑ i_1 ∈ T, q i * q i_1 * KK (s i + s i_1) (‖c i - c i_1‖ ^ 2))
  rw [← H.2]
  --> ⊢ 0 ≤ ∫ (x : ℝ), (fun x => ∑ i ∈ T, ∑ i_1 ∈ T, q i * q i_1 * (π * gg (s i + s i_1 + x) (‖c i - c i_1‖ ^ 2))) x
  refine setIntegral_nonneg measurableSet_Ioi fun t (ht : 0<t) => ?_
  --> t : ℝ;  ht : 0 < t
  --> ⊢ 0 ≤ ∑ i ∈ T, ∑ i_1 ∈ T, q i * q i_1 * (π * gg (s i + s i_1 + t) (‖c i - c i_1‖ ^ 2))
  have G := HI.sum T fun i hi => HI.sum T fun j hj => ((ggc (add_pos (h i hi) (half_pos ht)) (add_pos (h j hj) (half_pos ht)) (c i) (c j)).mul π).mul (q i*q j)
  --> G : HI (fun x => ∑ i ∈ T, ∑ i_1 ∈ T, q i * q i_1 * (π * (gg (s i + t / 2) (‖x - c i‖ ^ 2) * gg (s i_1 + t / 2) (‖x - c i_1‖ ^ 2)))) (∑ i ∈ T, ∑ i_1 ∈ T, q i * q i_1 * (π * gg (s i + t / 2 + (s i_1 + t / 2)) (‖c i - c i_1‖ ^ 2)))
  simp only [show ∀ a b : ℝ, a+t/2+(b+t/2)=a+b+t by intros; ring] at G
  --> G : HI … (∑ x ∈ T, ∑ x_1 ∈ T, q x * q x_1 * (π * gg (s x + s x_1 + t) (‖c x - c x_1‖ ^ 2)))
  rw [← G.2]; refine integral_nonneg fun x => ?_
  --> x : Space
  --> ⊢ 0 x ≤ ∑ i ∈ T, ∑ i_1 ∈ T, q i * q i_1 * (π * (gg (s i + t / 2) (‖x - c i‖ ^ 2) * gg (s i_1 + t / 2) (‖x - c i_1‖ ^ 2)))
  refine (mul_nonneg pi_pos.le (mul_self_nonneg (∑ i ∈ T, q i*gg (s i+t/2) (‖x-c i‖^2)))).trans_eq ?_
  --> ⊢ π * ((∑ i ∈ T, q i * gg (s i + t / 2) (‖x - c i‖ ^ 2)) * ∑ i ∈ T, q i * gg (s i + t / 2) (‖x - c i‖ ^ 2)) = …
  rw [sum_mul_sum]; simp only [mul_sum]; congr! 2; /-> x✝¹ : ι;  a✝¹ : x✝¹ ∈ T;  x✝ : ι;  a✝ : x✝ ∈ T  ⊢ π * (q x✝¹ * gg (s x✝¹ + t / 2) (‖x - c x✝¹‖ ^ 2) * (q x✝ * gg (s x✝ + t / 2) (‖x - c x✝‖ ^ 2))) = q x✝¹ * q x✝ * (π * (gg (s x✝¹ + t / 2) (‖x - c x✝¹‖ ^ 2) * gg (s x✝ + t / 2) (‖x - c x✝‖ ^ 2))) -/ ring
lemma Ktan (s d e : ℝ) : KK s e + -(2/√π/√s*bo (e/s)/s)*(d-e) ≤ KK s d := by
  have (x y : ℝ) : boys 0 y-(x-y)*boys 1 y ≤ boys 0 x := by
    unfold boys
    rw [← intervalIntegral.integral_const_mul,← intervalIntegral.integral_sub]
    apply intervalIntegral.integral_mono_on zero_le_one
    --> ⊢ IntervalIntegrable (fun u => u ^ (2 * 0) * rexp (-y * u ^ 2) - (x - y) * (u ^ (2 * 1) * rexp (-y * u ^ 2))) volume 0 1
    any_goals (apply Continuous.intervalIntegrable; fun_prop)
    --> ⊢ ∀ x_1 ∈ Set.Icc 0 1, … ≤ x_1 ^ (2 * 0) * rexp (-x * x_1 ^ 2)
    intro t _
    --> t : ℝ;  a✝ : t ∈ Set.Icc 0 1
    --> ⊢ t ^ (2 * 0) * rexp (-y * t ^ 2) - (x - y) * (t ^ (2 * 1) * rexp (-y * t ^ 2)) ≤ t ^ (2 * 0) * rexp (-x * t ^ 2)
    rw [show -x*t^2 = -y*t^2+(y-x)*t^2 by ring,exp_add]
    --> ⊢ … ≤ t ^ (2 * 0) * (rexp (-y * t ^ 2) * rexp ((y - x) * t ^ 2))
    linear_combination exp (-y*t^2)*add_one_le_exp ((y-x)*t^2)
  simp only [KK,bze,boe]; /-> ⊢ 2 / √π / √s * boys 0 (e / s) + -(2 / √π / √s * boys 1 (e / s) / s) * (d - e) ≤ 2 / √π / √s * boys 0 (d / s) -/ linear_combination (2/√π/√s)*this (d/s) (e/s)
@[fun_prop] lemma KKc (s) : Continuous (KK s) := by unfold KK; simp only [bze,boys]; fun_prop
lemma HI.one {n} {f : Fin n → Space → ℝ} {a : Fin n → ℝ} (h : ∀ k, HI (f k) (a k)) (i) {w : Space → ℝ} {b} (k : HI w b) : HI (fun x : Fin n → Space => w (x i)*∏ k ∈ univ.erase i, f k (x k)) (b*∏ k ∈ univ.erase i, a k) := …  -- left out, as it's much like another proof
lemma per {n} (i : Fin (n+1)) (f : Fin (n+1) → ℝ) : ∏ k ∈ univ.erase i, f k = ∏ k, f (i.succAbove k) := by
  rw [← filter_ne',prod_filter,Fin.prod_univ_succAbove _ i]; simp
lemma HI.two {f : Fin 17 → Space → ℝ} {a : Fin 17 → ℝ} (h : ∀ k, HI (f k) (a k)) {i j} (n : j≠i) {w : Space × Space → ℝ} {b} (k : HI w b) : HI (fun x : Fin 17 → Space => w (x i,x j)*∏ k ∈ (univ.erase i).erase j, f k (x k)) (b*∏ k ∈ (univ.erase i).erase j, a k) := by
  obtain ⟨j,rfl⟩ := Fin.exists_succAbove_eq n
  --> j : Fin 16;  n : i.succAbove j ≠ i
  --> ⊢ HI (fun x => w (x i, x (i.succAbove j)) * ∏ k ∈ (univ.erase i).erase (i.succAbove j), f k (x k)) (b * ∏ k ∈ (univ.erase i).erase (i.succAbove j), a k)
  have P (f : Fin 17 → ℝ) : ∏ k ∈ (univ.erase i).erase (i.succAbove j), f k = ∏ k, f (i.succAbove (j.succAbove k)) := by
    rw [← filter_ne',prod_filter,per,Fin.prod_univ_succAbove _ j]; /-> ⊢ ((if i.succAbove j ≠ i.succAbove j then f (i.succAbove j) else 1) * ∏ i_1, if i.succAbove (j.succAbove i_1) ≠ i.succAbove j then f (i.succAbove (j.succAbove i_1)) else 1) = … -/ simp
  simp only [P]
  --> ⊢ HI (fun x => w (x i, x (i.succAbove j)) * ∏ k, f (i.succAbove (j.succAbove k)) (x (i.succAbove (j.succAbove k)))) (b * ∏ k, a (i.succAbove (j.succAbove k)))
  have A := (k.prod (HI.pi fun k => h (i.succAbove (j.succAbove k)))).comp MeasurableEquiv.prodAssoc.symm (volume_preserving_prodAssoc.symm _)
  --> A : HI (fun x => w (MeasurableEquiv.prodAssoc.symm x).1 * ∏ i_1, f (i.succAbove (j.succAbove i_1)) ((MeasurableEquiv.prodAssoc.symm x).2 i_1)) (b * ∏ i_1, a (i.succAbove (j.succAbove i_1)))
  have B := A.comp ((MeasurableEquiv.refl Space).prodCongr (MeasurableEquiv.piFinSuccAbove (fun _ => Space) j)) ((MeasurePreserving.id volume).prod (volume_preserving_piFinSuccAbove (fun _ => Space) j))
  --> B : HI (fun x => w (MeasurableEquiv.prodAssoc.symm (((MeasurableEquiv.refl Space).prodCongr (MeasurableEquiv.piFinSuccAbove (fun x => Space) j)) x)).1 * ∏ i_1, f (i.succAbove (j.succAbove i_1)) ((MeasurableEquiv.prodAssoc.symm (((MeasurableEquiv.refl Space).prodCongr (MeasurableEquiv.piFinSuccAbove (fun x => Space) j)) x)).2 i_1)) (b * ∏ i_1, a (i.succAbove (j.succAbove i_1)))
  exact B.comp _ (volume_preserving_piFinSuccAbove (fun _ => Space) i)
def ax (z : ℝ) : Space := !₂[0,0,z]
lemma nax (x : Space) (z) : ‖x-ax z‖^2 = x 0^2+x 1^2+(x 2-z)^2 := by rw [nsq]; simp [ax]
def Vn (p : ℕ) (x : Space) := ∑ k ∈ range 4, ZZ p k*(1/‖x-ax (zn k)‖)
abbrev Cf := Fin 17 → Space
def Vee (x : Cf) := ∑ i, ∑ j ∈ Iio i, 1/‖x i-x j‖
def mol := molecule 17 9 nuclei
lemma pote (x) : mol.potential x = Vee x-∑ i, Vn 2 (x i)+nuclearRepulsion nuclei := by
  simp only [mol,molecule,coulomb,Vee,sum_sub_distrib]; congr 3; ext i
  --> i : Fin 17  ⊢ (List.map (fun n => n.1 / ‖x i - n.2‖) nuclei).sum = Vn 2 (x i)
  simp [Vn,nuclei,sum_range_succ,ZZ,zn,ax,div_eq_mul_inv,add_assoc]
lemma tri {n} (f : Fin n → Fin n → ℝ) (h : ∀ i j, f i j=f j i) : ∑ i, ∑ j, f i j = 2*∑ i, ∑ j ∈ Iio i, f i j+∑ i, f i i := …  -- left out, as it's much like another proof
def pd (u : Space → ℝ) (k : Fin 3) (x : Space) := fderiv ℝ u x (EuclideanSpace.single k 1)
lemma pdN {ψ : Cf → ℝ} (h : Differentiable ℝ ψ) (x i k) : fderiv ℝ ψ x (Pi.single i (EuclideanSpace.single k 1)) = pd (fun y => ψ (Function.update x i y)) k (x i) := by
  have := ((h _).hasFDerivAt.comp (x i) (hasFDerivAt_update (𝕜:=ℝ) x (i:=i) (x i))).fderiv
  --> this : fderiv ℝ (ψ ∘ Function.update x i) (x i) = fderiv ℝ ψ (Function.update x i (x i)) ∘SL ContinuousLinearMap.pi (Pi.single i (ContinuousLinearMap.id ℝ Space))
  erw [pd,this]; simp; congr 1; ext1 j; /-> j : Fin 17  ⊢ Pi.single i (EuclideanSpace.single k 1) j = (Pi.single i (ContinuousLinearMap.id ℝ Space) j) (EuclideanSpace.single k 1) -/ by_cases e : j=i <;> simp [e]
end
noncomputable section
open MeasureTheory Real Finset Numerics
abbrev Pm := Equiv.Perm (Fin 17)
def spn (i : Fin 17) := i.val/9
irreducible_def GG : Finset Pm := univ.filter fun σ => ∀ i, spn (σ i)=spn i
lemma mG {σ} : σ ∈ GG ↔ ∀ i, spn (σ i)=spn i := by rw [GG_def,mem_filter]; /-> ⊢ (σ ∈ univ ∧ ∀ (i : Fin 17), spn (σ i) = spn i) ↔ ∀ (i : Fin 17), spn (σ i) = spn i -/ exact and_iff_right (mem_univ _)
def sn (σ : Pm) : ℝ := ((Equiv.Perm.sign σ : ℤ) : ℝ)
lemma sn2 (σ) : sn σ*sn σ=1 := by unfold sn; rcases Int.units_eq_one_or (Equiv.Perm.sign σ) with h|h <;> simp [h]
lemma sns (σ) {i j} (h : i≠j) : sn (σ*Equiv.swap i j) = -sn σ := by simp [sn,h]
lemma mGs {σ} (h : σ ∈ GG) (i j) : σ*Equiv.swap i j ∈ GG ↔ spn i=spn j := by
  simp only [mG,Equiv.Perm.mul_apply,mG.1 h]
  --> ⊢ (∀ (i_1 : Fin 17), spn ((Equiv.swap i j) i_1) = spn i_1) ↔ spn i = spn j
  exact ⟨fun h => by simpa using h j,fun h k => by grind⟩
def dl (i j : Fin 17) : ℝ := if i=j then 1 else 0
lemma pm2 {σ τ : Pm} {i j} (h : ∀ k, k≠j → k≠i → σ k=τ k) : τ=σ ∨ τ=σ*Equiv.swap i j := by
  obtain ⟨a,ha⟩ := σ.surjective (τ i)
  --> a : Fin 17;  ha : σ a = τ i
  obtain ⟨b,hb⟩ := σ.surjective (τ j)
  --> b : Fin 17;  hb : σ b = τ j
  have := τ.injective; have := σ.injective
  --> this✝ : Function.Injective ⇑τ;  this : Function.Injective ⇑σ
  by_cases e : a=i
  --> e : a = i
  · left; ext1 k; /-> k : Fin 17  ⊢ τ k = σ k -/ grind
  --> e : ¬a = i
  · right; ext1 k; simp only [Equiv.Perm.mul_apply]; /-> k : Fin 17  ⊢ τ k = σ ((Equiv.swap i j) k) -/ grind
lemma dl0 (σ τ : Pm) : ∏ k, dl (σ k) (τ k) = if σ=τ then 1 else 0 := by simp [dl,prod_boole,Equiv.ext_iff]
lemma dl1 (σ τ : Pm) (i) : ∏ k ∈ univ.erase i, dl (σ k) (τ k) = if σ=τ then 1 else 0 := by
  suffices (∀ k ∈ univ.erase i, σ k=τ k) ↔ σ=τ by simp only [dl,prod_boole,this]
  refine ⟨fun h => ?_,fun h => by simp [h]⟩
  --> h : ∀ k ∈ univ.erase i, σ k = τ k  ⊢ σ = τ
  rcases pm2 (i:=i) (j:=i) (fun k a _ => h k (by simp [a])) with e|e <;> ext1 k <;> simp [e]
lemma dl2 (σ τ : Pm) {i j} (n : j≠i) : ∏ k ∈ (univ.erase i).erase j, dl (σ k) (τ k) = (if τ=σ then 1 else 0)+(if τ=σ*Equiv.swap i j then 1 else 0) := by
  have a : (∀ k ∈ (univ.erase i).erase j, σ k=τ k) ↔ τ=σ ∨ τ=σ*Equiv.swap i j := ⟨fun h => pm2 (by simpa using h),by rintro (h|h) <;> simp +contextual [h,Equiv.swap_apply_def]⟩
  have b : σ≠σ*Equiv.swap i j := by simp [n.symm]
  simp only [dl,prod_boole,a]; clear a; /-> ⊢ (if τ = σ ∨ τ = σ * Equiv.swap i j then 1 else 0) = … -/ grind
def AS (F : Pm → Cf → ℝ) (x : Cf) := ∑ σ ∈ GG, sn σ*F σ x
lemma ASq {F : Pm → Cf → ℝ} {w : Cf → ℝ} {m : Pm → Pm → ℝ} (h : ∀ σ τ, σ ∈ GG → τ ∈ GG → HI (fun x => w x*(F σ x*F τ x)) (m σ τ)) : HI (fun x => w x*AS F x^2) (∑ σ ∈ GG, ∑ τ ∈ GG, sn σ*sn τ*m σ τ) := by
  refine (HI.sum GG fun σ hs => HI.sum GG fun τ ht => (h σ τ hs ht).mul (sn σ*sn τ)).cg (fun x => ?_) rfl
  --> x : Cf  ⊢ w x * AS F x ^ 2 = ∑ i ∈ GG, ∑ i_1 ∈ GG, sn i * sn i_1 * (w x * (F i x * F i_1 x))
  rw [AS,sq,sum_mul_sum]; simp only [mul_sum]; congr! 2; /-> x✝¹ : Pm;  a✝¹ : x✝¹ ∈ GG;  x✝ : Pm;  a✝ : x✝ ∈ GG  ⊢ w x * (sn x✝¹ * F x✝¹ x * (sn x✝ * F x✝ x)) = sn x✝¹ * sn x✝ * (w x * (F x✝¹ x * F x✝ x)) -/ ring
def Sl (φ : Fin 17 → Space → ℝ) := AS fun σ x => ∏ k, φ (σ k) (x k)
section
variable {φ : Fin 17 → Space → ℝ}
lemma SlP : Pauli 9 (Sl φ) := by
  intro i j n h x
  --> i j : Fin 17;  n : i ≠ j;  h : ↑i < 9 ↔ ↑j < 9;  x : Fin 17 → Space
  --> ⊢ Sl φ (x ∘ ⇑(Equiv.swap i j)) = -Sl φ x
  have s : spn i=spn j := by unfold spn; /-> ⊢ ↑i / 9 = ↑j / 9 -/ omega
  simp only [Sl,AS,← sum_neg_distrib]
  --> ⊢ ∑ x_1 ∈ GG, sn x_1 * ∏ k, φ (x_1 k) ((x ∘ ⇑(Equiv.swap i j)) k) = ∑ x_1 ∈ GG, -(sn x_1 * ∏ k, φ (x_1 k) (x k))
  refine sum_nbij' (·*Equiv.swap i j) (·*Equiv.swap i j) (fun σ h => (mGs h i j).2 s) (fun σ h => (mGs h i j).2 s) (by simp) (by simp) fun σ _ => ?_
  --> σ : Pm;  x✝ : σ ∈ GG
  --> ⊢ sn σ * ∏ k, φ (σ k) ((x ∘ ⇑(Equiv.swap i j)) k) = -(sn (σ * Equiv.swap i j) * ∏ k, φ ((σ * Equiv.swap i j) k) (x k))
  rw [sns σ n,← Equiv.prod_comp (Equiv.swap i j)]; /-> ⊢ sn σ * ∏ i_1, φ (σ ((Equiv.swap i j) i_1)) ((x ∘ ⇑(Equiv.swap i j)) ((Equiv.swap i j) i_1)) = -(-sn σ * …) -/ simp
lemma SlC (h : ∀ i, ContDiff ℝ (⊤:ℕ∞) (φ i)) : ContDiff ℝ (⊤:ℕ∞) (Sl φ) := …  -- left out, as it's much like another proof
lemma Sle (i x) : Sl φ x = AS (fun σ x => φ (σ i) (x i)*∏ k ∈ univ.erase i, φ (σ k) (x k)) x := sum_congr rfl fun σ _ => by dsimp only; /-> ⊢ sn σ * ∏ k, φ (σ k) (x k) = sn σ * (φ (σ i) (x i) * ∏ k ∈ univ.erase i, φ (σ k) (x k)) -/ rw [← mul_prod_erase _ _ (mem_univ i)]
lemma SlD (h : ∀ i, ContDiff ℝ (⊤:ℕ∞) (φ i)) (x i k) : fderiv ℝ (Sl φ) x (Pi.single i (EuclideanSpace.single k 1)) = AS (fun σ x => pd (φ (σ i)) k (x i)*∏ k ∈ univ.erase i, φ (σ k) (x k)) x := by
  have e y : Sl φ (Function.update x i y) = ∑ σ ∈ GG, sn σ*(φ (σ i) y*∏ k ∈ univ.erase i, φ (σ k) (x k)) := by
    rw [Sle i]; refine sum_congr rfl fun σ _ => ?_
    --> σ : Pm;  x✝ : σ ∈ GG
    --> ⊢ sn σ * (fun σ x => φ (σ i) (x i) * ∏ k ∈ univ.erase i, φ (σ k) (x k)) σ (Function.update x i y) = …
    simp only [Function.update_self]; /-> ⊢ sn σ * (φ (σ i) y * ∏ k ∈ univ.erase i, φ (σ k) (Function.update x i y k)) = … -/ rw [prod_congr rfl fun k hk => by rw [Function.update_of_ne (ne_of_mem_erase hk)]]
  rw [pdN ((SlC h).differentiable (by simp)),funext e,pd,(HasFDerivAt.fun_sum fun (σ : Pm) _ => ((((h (σ i)).differentiable (by simp) _).hasFDerivAt.mul_const _).const_mul _)).fderiv]
  --> ⊢ (∑ i_1 ∈ GG, sn i_1 • (∏ k ∈ univ.erase i, φ (i_1 k) (x k)) • fderiv ℝ (φ (i_1 i)) (x i)) (EuclideanSpace.single k 1) = …
  simp [AS,pd,mul_comm]
variable (o : ∀ i j, spn i=spn j → HI (fun x => φ i x*φ j x) (dl i j))
include o
lemma Sl0 : HI (fun x => Sl φ x^2) GG.card := by
  have := ASq (w:=fun _ => 1) (F:=fun σ x => ∏ k, φ (σ k) (x k)) fun σ τ hs ht => (HI.pi fun k => o (σ k) (τ k) ((mG.1 hs k).trans (mG.1 ht k).symm)).cg (fun x => by simp [prod_mul_distrib]) rfl
  --> this : HI (fun x => 1 * AS (fun σ x => ∏ k, φ (σ k) (x k)) x ^ 2) (∑ σ ∈ GG, ∑ τ ∈ GG, sn σ * sn τ * ∏ i, dl (σ i) (τ i))
  simpa [dl0,sn2,Sl] using this
lemma Sl1 (χ : Fin 17 → Space → ℝ) (w : Space → ℝ) {m : Fin 17 → Fin 17 → ℝ} (h : ∀ i j, HI (fun x => w x*(χ i x*χ j x)) (m i j)) : HI (fun x : Cf => ∑ i, w (x i)*AS (fun σ x => χ (σ i) (x i)*∏ k ∈ univ.erase i, φ (σ k) (x k)) x^2) (GG.card*∑ i, m i i) := by
  refine (HI.sum univ fun i _ => ASq (w:=fun x => w (x i)) (F:=fun σ x => χ (σ i) (x i)*∏ k ∈ univ.erase i, φ (σ k) (x k)) fun σ τ hs ht => (HI.one (fun k => o (σ k) (τ k) ((mG.1 hs k).trans (mG.1 ht k).symm)) i (h (σ i) (τ i))).cg (fun x => by rw [prod_mul_distrib]; ring) rfl).cg (fun _ => rfl) ?_
  --> ⊢ ↑(#GG) * ∑ i, m i i = ∑ i, ∑ σ ∈ GG, ∑ τ ∈ GG, sn σ * sn τ * (m (σ i) (τ i) * ∏ k ∈ univ.erase i, dl (σ k) (τ k))
  rw [sum_comm,← nsmul_eq_mul,← sum_const]; refine sum_congr rfl fun σ hs => ?_
  --> σ : Pm;  hs : σ ∈ GG
  --> ⊢ ∑ i, m i i = ∑ x, ∑ τ ∈ GG, sn σ * sn τ * (m (σ x) (τ x) * ∏ k ∈ univ.erase x, dl (σ k) (τ k))
  simp [dl1,hs,sn2,Equiv.sum_comp σ (fun i => m i i)]
lemma Sl2 {m : Fin 17 → Fin 17 → Fin 17 → Fin 17 → ℝ} (h : ∀ a b c d, HI (fun x : Space × Space => (φ a x.1*φ b x.1)*(φ c x.2*φ d x.2)*(1/‖x.1-x.2‖)) (m a b c d)) : HI (fun x => Vee x*Sl φ x^2) (GG.card*(∑ i, ∑ j, (m i i j j-if spn i=spn j then m i j j i else 0))/2) := by
  let M i j := m i i j j-if spn i=spn j then m i j j i else 0
  have A i j : HI (fun x : Cf => 1/‖x i-x j‖*Sl φ x^2) (∑ σ ∈ GG, M (σ i) (σ j)) := by
    by_cases n : j=i
    --> n : j = i
    · simp [n,M,HI]
    --> n : ¬j = i
    have P (f : Fin 17 → ℝ) : ∏ k, f k = f i*(f j*∏ k ∈ (univ.erase i).erase j, f k) := by rw [mul_prod_erase _ _ (by simp [n]),mul_prod_erase _ _ (mem_univ i)]
    refine (ASq (w:=fun x => 1/‖x i-x j‖) (F:=fun σ x => ∏ k, φ (σ k) (x k)) fun σ τ hs ht => (HI.two (fun k => o (σ k) (τ k) ((mG.1 hs k).trans (mG.1 ht k).symm)) n (h (σ i) (τ i) (σ j) (τ j))).cg (fun x => by simp only [P,prod_mul_distrib]; ring) rfl).cg (fun _ => rfl) (sum_congr rfl fun σ hs => ?_)
    --> σ : Pm;  hs : σ ∈ GG
    --> ⊢ M (σ i) (σ j) = ∑ τ ∈ GG, sn σ * sn τ * (m (σ i) (τ i) (σ j) (τ j) * ∏ k ∈ (univ.erase i).erase j, dl (σ k) (τ k))
    simp [dl2 _ _ n,mul_add,sum_add_distrib,hs,mGs hs,sns σ (Ne.symm n),sn2,M,mG.1 hs]; /-> ⊢ (m (σ i) (σ i) (σ j) (σ j) - if spn i = spn j then m (σ i) (σ j) (σ j) (σ i) else 0) = m (σ i) (σ i) (σ j) (σ j) + if spn i = spn j then -m (σ i) (σ j) (σ j) (σ i) else 0 -/ split_ifs <;> ring
  refine ((HI.sum univ fun i _ => HI.sum univ fun j _ => A i j).div 2).cg (fun x => ?_) ?_
  --> x : Cf  ⊢ Vee x * Sl φ x ^ 2 = (∑ i, ∑ i_1, 1 / ‖x i - x i_1‖ * Sl φ x ^ 2) / 2
  · simp only [← sum_mul]; rw [tri _ fun i j => by rw [norm_sub_rev]]; simp [Vee]; /-> ⊢ (∑ x_1, ∑ x_2 < x_1, ‖x x_1 - x x_2‖⁻¹) * Sl φ x ^ 2 = (2 * ∑ x_1, ∑ x_2 < x_1, ‖x x_1 - x x_2‖⁻¹) * Sl φ x ^ 2 / 2 -/ ring
  --> ⊢ … / 2 = (∑ i, ∑ i_1, ∑ σ ∈ GG, M (σ i) (σ i_1)) / 2
  · congr 1; rw [← nsmul_eq_mul,← sum_const]; symm
    --> ⊢ ∑ i, ∑ i_1, ∑ σ ∈ GG, M (σ i) (σ i_1) = ∑ _x ∈ GG, …
    rw [sum_congr rfl fun i _ => sum_comm,sum_comm]
    --> ⊢ ∑ y ∈ GG, ∑ x, ∑ x_1, M (y x) (y x_1) = …
    exact sum_congr rfl fun σ _ => Fintype.sum_equiv σ _ _ fun i => Equiv.sum_comp σ (M (σ i))
end
open Filter Topology in
lemma cutoff {ψ : Cf → ℝ} (c : ContDiff ℝ (⊤:ℕ∞) ψ) (p : Pauli 9 ψ) {n t v U : ℝ} (n0 : 0<n) (hn : HI (fun x => ψ x^2) n) (ht : HI (kinetic mol.mass ψ) t) (hv : HI (fun x => mol.potential x*ψ x^2) v) (hU : (t+v)/n<U) : ∃ χ, mol.IsState χ ∧ mol.energy χ<U := by
  obtain ⟨B,Bc,Bs,B0,Bp⟩ : ∃ B : Cf → ℝ, ContDiff ℝ (⊤:ℕ∞) B ∧ HasCompactSupport B ∧ B 0=1 ∧ ∀ x (σ : Pm), B (x ∘ σ)=B x := by
    let b : ContDiffBump (0:Space) := ⟨1,2,one_pos,one_lt_two⟩
    refine ⟨fun x => ∏ i, b (x i),contDiff_prod fun i _ => b.contDiff.comp (contDiff_apply ℝ Space i),.intro (isCompact_univ_pi fun _ => b.hasCompactSupport) fun x hx => ?_,prod_eq_one fun _ _ => b.one_of_mem_closedBall (by simp [b]),fun x σ => Equiv.prod_comp σ fun i => b (x i)⟩
    --> x : Cf;  hx : x ∉ Set.univ.pi fun x => tsupport ↑b  ⊢ ∏ i, ↑b (x i) = 0
    rw [Set.mem_univ_pi,not_forall] at hx; obtain ⟨i,h⟩ := hx
    --> i : Fin 17;  h : x i ∉ tsupport ↑b
    exact prod_eq_zero (mem_univ i) (image_eq_zero_of_notMem_tsupport h)
  have Bd := Bc.differentiable (by simp); have cd := c.differentiable (by simp)
  --> Bd : Differentiable ℝ B;  cd : Differentiable ℝ ψ
  have Bf := Bc.continuous_fderiv (by simp); have cf := c.continuous_fderiv (by simp)
  --> Bf : Continuous (fderiv ℝ B);  cf : Continuous (fderiv ℝ ψ)
  have B1 := Bc.continuous; have c1 := c.continuous
  --> B1 : Continuous B;  c1 : Continuous ψ
  obtain ⟨M,hM⟩ := Bs.exists_bound_of_continuous B1
  --> M : ℝ;  hM : ∀ (x : Cf), ‖B x‖ ≤ M
  obtain ⟨L,hL⟩ := (Bs.fderiv ℝ).exists_bound_of_continuous Bf
  --> L : ℝ;  hL : ∀ (x : Cf), ‖fderiv ℝ B x‖ ≤ L
  have M2 x : B x^2≤M^2 := sq_le_sq.2 ((hM x).trans (le_abs_self _))
  have A {f : Cf → ℝ} {a} (h : HI f a) : (∀ e : ℝ, Integrable fun x => B (e•x)^2*f x) ∧ Tendsto (fun e : ℝ => ∫ x, B (e•x)^2*f x) (𝓝 0) (𝓝 a) := by
    have I (e : ℝ) : Integrable fun x => B (e•x)^2*f x := h.1.bdd_mul (c:=M^2) (Continuous.aestronglyMeasurable (by fun_prop)) (.of_forall fun x => by simpa using M2 _)
    refine ⟨I,h.2 ▸ tendsto_integral_filter_of_dominated_convergence (fun x => M^2*‖f x‖) (.of_forall fun e => (I e).1) (.of_forall fun e => .of_forall fun x => ?_) (h.1.norm.const_mul _) (.of_forall fun x => Continuous.tendsto' (by fun_prop) _ _ (by simp [B0]))⟩
    --> e : ℝ;  x : Cf  ⊢ ‖B (e • x) ^ 2 * f x‖ ≤ M ^ 2 * ‖f x‖
    rw [norm_mul]; /-> ⊢ ‖B (e • x) ^ 2‖ * ‖f x‖ ≤ M ^ 2 * ‖f x‖ -/ exact mul_le_mul_of_nonneg_right (by simpa using M2 _) (norm_nonneg _)
  let E (i : Fin 17) (k : Fin 3) : Cf := Pi.single i (EuclideanSpace.single k 1)
  have ke f x : kinetic mol.mass f x = ∑ i, ∑ k, fderiv ℝ f x (E i k)^2/2 := by simp [kinetic,mol,molecule,E]
  let K (e : ℝ) (x : Cf) := ∑ i, ∑ k, (B (e•x)*fderiv ℝ ψ x (E i k)+e*fderiv ℝ B (e•x) (E i k)*ψ x)^2/2
  have Km e : AEStronglyMeasurable (K e) volume := Continuous.aestronglyMeasurable (by unfold K; /-> e : ℝ  ⊢ Continuous fun x => ∑ i, ∑ k, (B (e • x) * (fderiv ℝ ψ x) (E i k) + e * (fderiv ℝ B (e • x)) (E i k) * ψ x) ^ 2 / 2 -/ fun_prop)
  have Ib := ((ht.mul (2*M^2)).add (HI.sum univ fun (_ : Fin 17) _ => HI.sum univ fun (_ : Fin 3) _ => hn.mul (L^2))).1
  --> Ib : Integrable (fun x => 2 * M ^ 2 * kinetic mol.mass ψ x + ∑ i, ∑ i, L ^ 2 * ψ x ^ 2) volume
  have Kb : ∀ᶠ e in 𝓝 (0:ℝ), ∀ᵐ x, ‖K e x‖ ≤ 2*M^2*kinetic mol.mass ψ x+∑ _ : Fin 17, ∑ _ : Fin 3, L^2*ψ x^2 := by
    filter_upwards [Ioo_mem_nhds neg_one_lt_zero one_pos] with e he; refine .of_forall fun x => ?_
    --> e : ℝ;  he : e ∈ Set.Ioo (-1) 1;  x : Cf
    rw [norm_of_nonneg (by unfold K; positivity)]; simp only [ke,K,mul_sum,← sum_add_distrib]
    --> ⊢ ∑ i, ∑ k, (B (e • x) * (fderiv ℝ ψ x) (E i k) + e * (fderiv ℝ B (e • x)) (E i k) * ψ x) ^ 2 / 2 ≤ ∑ x_1, ∑ x_2, (2 * M ^ 2 * ((fderiv ℝ ψ x) (E x_1 x_2) ^ 2 / 2) + L ^ 2 * ψ x ^ 2)
    refine sum_le_sum fun i _ => sum_le_sum fun k _ => ?_
    --> i : Fin 17;  x✝¹ : i ∈ univ;  k : Fin 3;  x✝ : k ∈ univ
    --> ⊢ … ≤ 2 * M ^ 2 * ((fderiv ℝ ψ x) (E i k) ^ 2 / 2) + L ^ 2 * ψ x ^ 2
    have a : |fderiv ℝ B (e•x) (E i k)| ≤ L := by simpa [E,Pi.norm_single] using (fderiv ℝ B (e•x)).le_of_opNorm_le (hL _) (E i k)
    have b := sq_le_sq.2 (a.trans (le_abs_self _))
    --> b : (fderiv ℝ B (e • x)) (E i k) ^ 2 ≤ L ^ 2
    have d : e^2≤1 := by nlinarith [he.1,he.2]
    linear_combination fderiv ℝ ψ x (E i k)^2*M2 (e•x)+ψ x^2*b+(fderiv ℝ B (e•x) (E i k)*ψ x)^2*d+(1/2)*sq_nonneg (B (e•x)*fderiv ℝ ψ x (E i k)-e*fderiv ℝ B (e•x) (E i k)*ψ x)
  --> Kb : ∀ᶠ (e : ℝ) in 𝓝 0, ∀ᵐ (x : Cf), ‖K e x‖ ≤ 2 * M ^ 2 * kinetic mol.mass ψ x + ∑ x_1, ∑ x_2, L ^ 2 * ψ x ^ 2
  have T : Tendsto (fun e => ∫ x, K e x) (𝓝 0) (𝓝 t) := ht.2 ▸ tendsto_integral_filter_of_dominated_convergence _ (.of_forall Km) Kb Ib (.of_forall fun x => Continuous.tendsto' (by unfold K; fun_prop) _ _ (by simp [K,ke,B0]))
  obtain ⟨e,⟨h1,h2,h3⟩,(e0 : e≠0)⟩ := (((Kb.and (((A hn).2.eventually_const_lt n0).and (((T.add (A hv).2).div (A hn).2 n0.ne').eventually_lt_const hU))).filter_mono (nhdsWithin_le_nhds (s:={0}ᶜ))).and self_mem_nhdsWithin).exists
  --> e : ℝ;  e0 : e ≠ 0
  --> h1 : ∀ᵐ (x : Cf), ‖K e x‖ ≤ 2 * M ^ 2 * kinetic mol.mass ψ x + ∑ x_1, ∑ x_2, L ^ 2 * ψ x ^ 2
  --> h2 : 0 < ∫ (x : Cf), B (e • x) ^ 2 * ψ x ^ 2
  --> h3 : ((fun x => (∫ (x_1 : Cf), K x x_1) + ∫ (x_1 : Cf), B (x • x_1) ^ 2 * (mol.potential x_1 * ψ x_1 ^ 2)) / fun e => ∫ (x : Cf), B (e • x) ^ 2 * ψ x ^ 2) e < U
  obtain ⟨a,ha⟩ : ∃ a : ℝ, a^2=(∫ x, B (e•x)^2*ψ x^2)⁻¹ := ⟨_,sq_sqrt (inv_pos.2 h2).le⟩
  refine ⟨fun x => a*(B (e•x)*ψ x),⟨by fun_prop,((Bs.comp_smul e0).mul_right).mul_left,fun i j n h x => ?_,?_⟩,lt_of_eq_of_lt ?_ h3⟩
  --> n0 : 0 < n✝;  hn : HI (fun x => ψ x ^ 2) n✝;  hU : (t + v) / n✝ < U;  i j : Fin 17;  n : i ≠ j
  --> h : ↑i < 9 ↔ ↑j < 9;  x : Fin 17 → Space
  --> ⊢ (fun x => a * (B (e • x) * ψ x)) (x ∘ ⇑(Equiv.swap i j)) = -(fun x => a * (B (e • x) * ψ x)) x
  · change a*(B ((e•x) ∘ Equiv.swap i j)*_)=_; rw [Bp,p i j n h]; /-> ⊢ a * (B (e • x) * -ψ x) = -(fun x => a * (B (e • x) * ψ x)) x -/ ring
  --> ⊢ ∫ (x : Fin 17 → Space), (fun x => a * (B (e • x) * ψ x)) x ^ 2 = 1
  · simp only [mul_pow]; /-> ⊢ ∫ (x : Fin 17 → Space), a ^ 2 * (B (e • x) ^ 2 * ψ x ^ 2) = 1 -/ rw [integral_const_mul,ha,inv_mul_cancel₀ h2.ne']
  --> ⊢ (mol.energy fun x => a * (B (e • x) * ψ x)) = ((fun x => (∫ (x_1 : Cf), K x x_1) + ∫ (x_1 : Cf), B (x • x_1) ^ 2 * (mol.potential x_1 * ψ x_1 ^ 2)) / fun e => ∫ (x : Cf), B (e • x) ^ 2 * ψ x ^ 2) e
  · simp only [Pi.div_apply]; rw [div_eq_inv_mul,← ha,← integral_add (Ib.mono' (Km e) h1) ((A hv).1 e),← integral_const_mul]
    --> ⊢ … = ∫ (a_1 : Fin 17 → Space), a ^ 2 * (K e a_1 + B (e • a_1) ^ 2 * (mol.potential a_1 * ψ a_1 ^ 2))
    refine integral_congr_ae (.of_forall fun x => ?_); dsimp only
    --> x : Fin 17 → Space
    --> ⊢ kinetic mol.mass (fun x => a * (B (e • x) * ψ x)) x + mol.potential x * (a * (B (e • x) * ψ x)) ^ 2 = a ^ 2 * (K e x + B (e • x) ^ 2 * (mol.potential x * ψ x ^ 2))
    rw [mul_add]; congr 1; swap; /-> ⊢ mol.potential x * (a * (B (e • x) * ψ x)) ^ 2 = a ^ 2 * (B (e • x) ^ 2 * (mol.potential x * ψ x ^ 2)) -/ ring
    --> ⊢ kinetic mol.mass (fun x => a * (B (e • x) * ψ x)) x = a ^ 2 * K e x
    have D : HasFDerivAt (fun x => a*(B (e•x)*ψ x)) _ x := (((Bd _).hasFDerivAt.comp x ((hasFDerivAt_id x).const_smul e)).mul (cd x).hasFDerivAt).const_mul a
    --> D : HasFDerivAt (fun x => a * (B (e • x) * ψ x)) (a • ((B ∘ (e • id)) x • fderiv ℝ ψ x + ψ x • fderiv ℝ B ((e • id) x) ∘SL (e • ContinuousLinearMap.id ℝ (Fin 17 → Space)))) x
    simp only [ke,K,mul_sum,D.fderiv]; refine sum_congr rfl fun i _ => sum_congr rfl fun k _ => ?_
    --> i : Fin 17;  x✝¹ : i ∈ univ;  k : Fin 3;  x✝ : k ∈ univ
    --> ⊢ (a • ((B ∘ (e • id)) x • fderiv ℝ ψ x + ψ x • fderiv ℝ B ((e • id) x) ∘SL (e • ContinuousLinearMap.id ℝ (Fin 17 → Space)))) (E i k) ^ 2 / 2 = a ^ 2 * ((B (e • x) * (fderiv ℝ ψ x) (E i k) + e * (fderiv ℝ B (e • x)) (E i k) * ψ x) ^ 2 / 2)
    simp; /-> ⊢ (a * (B (e • x) * (fderiv ℝ ψ x) (E i k)) + a * (ψ x * (e * (fderiv ℝ B (e • x)) (E i k)))) ^ 2 / 2 = … -/ ring
end
noncomputable section
open MeasureTheory Real Finset Numerics
def ge (p : ℕ) (x : Space) := exp (∑ k : Fin 3, -al p*(x k-ce p k)^2)
lemma geC (p) : ContDiff ℝ (⊤:ℕ∞) (ge p) := by unfold ge; /-> ⊢ ContDiff ℝ ↑⊤ fun x => rexp (∑ k, -al p * (x.ofLp k - ce p ↑k) ^ 2) -/ fun_prop
lemma geD (p k x) : pd (ge p) k x = -2*al p*(x k-ce p k)*ge p x := by
  have D : HasFDerivAt (ge p) _ x := (HasFDerivAt.fun_sum (u:=univ) fun (k : Fin 3) _ => ((((EuclideanSpace.proj (𝕜:=ℝ) k).hasFDerivAt (x:=x)).sub_const (ce p k)).pow 2).const_mul (-al p)).exp
  --> D : HasFDerivAt (ge p) (rexp (∑ i, -al p * ((EuclideanSpace.proj i) x - ce p ↑i) ^ 2) • ∑ i, -al p • (2 • ((EuclideanSpace.proj i) x - ce p ↑i) ^ (2 - 1)) • EuclideanSpace.proj i) x
  rw [pd,D.fderiv]; simp [ge]; /-> ⊢ rexp (-∑ x_1, al p * (x.ofLp x_1 - ce p ↑x_1) ^ 2) * (al p * (2 * (x.ofLp k - ce p ↑k))) = 2 * al p * (x.ofLp k - ce p ↑k) * rexp (-∑ x_1, al p * (x.ofLp x_1 - ce p ↑x_1) ^ 2) -/ ring
def PC (p q : ℕ) : Space := WithLp.toLp 2 fun k => pc p q k
section
variable {p q : ℕ} (a : 0<al p) (b : 0<al q)
include a b
lemma ps0 : 0<ps p q := by unfold ps; /-> ⊢ 0 < 1 / (al p + al q) -/ positivity
lemma gem (x) : ge p x*ge q x = ov p q*gg (ps p q) (‖x-PC p q‖^2) := by
  simp only [ge,exp_sum,ggp,ov,prod_range,← prod_mul_distrib]; refine prod_congr rfl fun k _ => ?_
  --> k : Fin 3;  x✝ : k ∈ univ
  --> ⊢ rexp (-al p * (x.ofLp k - ce p ↑k) ^ 2) * rexp (-al q * (x.ofLp k - ce q ↑k) ^ 2) = √(π * ps p q) * rexp (-(al p * al q / (al p + al q)) * (ce p ↑k - ce q ↑k) ^ 2) * g1 (ps p q) ((PC p q).ofLp k) (x.ofLp k)
  have := ps0 a b
  --> this : 0 < ps p q
  have e (u v : ℝ) : √(π*ps p q)*u*(v/√(π*ps p q))=u*v := by field_simp
  rw [g1,e,← exp_add,← exp_add]; congr 1; simp only [PC,pc,ps]; field_simp; /-> ⊢ (-(al p * (x.ofLp k - ce p ↑k) ^ 2) + -(al q * (x.ofLp k - ce q ↑k) ^ 2)) * (al p + al q) = -(al p * al q * (ce p ↑k - ce q ↑k) ^ 2) + -(x.ofLp k * (al p + al q) - (al p * ce p ↑k + al q * ce q ↑k)) ^ 2 -/ ring
lemma geo : HI (fun x => ge p x*ge q x) (ov p q) := ((ggi (ps0 a b) _).mul _).cg (gem a b) (by simp)
lemma gea (k) : HI (fun x => 1/‖x-ax (zn k)‖*(ge p x*ge q x)) (att p q k) :=
  ((gnuc (ps0 a b) (PC p q) (ax (zn k))).mul (ov p q)).cg (fun x => by rw [gem a b]; ring) (by rw [nax]; /-> ⊢ att p q k = ov p q * KK (ps p q) ((PC p q).ofLp 0 ^ 2 + (PC p q).ofLp 1 ^ 2 + ((PC p q).ofLp 2 - zn k) ^ 2) -/ rfl)
lemma gek (k) : HI (fun x => pd (ge p) k x*pd (ge q) k x) (ki p q k) := by
  have H := HI.sp (f:=fun l x => (if l=k then (x-ce p l)*(x-ce q l) else 1)*g1 (ps p q) (PC p q l) x) (a:=fun l => if l=k then ps p q/2+(pc p q l-ce p l)*(pc p q l-ce q l) else 1) fun l => by
    --> l : Fin 3
    --> ⊢ HI (fun x => (if l = k then (x - ce p ↑l) * (x - ce q ↑l) else 1) * g1 (ps p q) ((PC p q).ofLp l) x) (if l = k then ps p q / 2 + (pc p q ↑l - ce p ↑l) * (pc p q ↑l - ce q ↑l) else 1)
    split_ifs
    --> h✝ : l = k
    --> ⊢ HI (fun x => (x - ce p ↑l) * (x - ce q ↑l) * g1 (ps p q) ((PC p q).ofLp l) x) (ps p q / 2 + …)
    · exact (g1m (ps0 a b) (pc p q l) ((pc p q l-ce p l)*(pc p q l-ce q l)) (2*pc p q l-ce p l-ce q l) 1).cg (fun x => by simp only [PC]; ring) (by ring)
    --> h✝ : ¬l = k  ⊢ HI (fun x => 1 * g1 (ps p q) ((PC p q).ofLp l) x) 1
    · simpa using g1i (ps0 a b) _
  --> H : HI (fun x => ∏ i, (if i = k then (x.ofLp i - ce p ↑i) * (x.ofLp i - ce q ↑i) else 1) * g1 (ps p q) ((PC p q).ofLp i) (x.ofLp i)) (∏ i, if i = k then ps p q / 2 + (pc p q ↑i - ce p ↑i) * (pc p q ↑i - ce q ↑i) else 1)
  refine (H.mul (4*al p*al q*ov p q)).cg (fun x => ?_) (by simp [ki])
  --> x : Space
  --> ⊢ pd (ge p) k x * pd (ge q) k x = 4 * al p * al q * ov p q * ∏ i, (if i = k then (x.ofLp i - ce p ↑i) * (x.ofLp i - ce q ↑i) else 1) * g1 (ps p q) ((PC p q).ofLp i) (x.ofLp i)
  simp only [prod_mul_distrib,← ggp,prod_ite_eq',mem_univ,if_true,geD]
  --> ⊢ -2 * al p * (x.ofLp k - ce p ↑k) * ge p x * (-2 * al q * (x.ofLp k - ce q ↑k) * ge q x) = 4 * al p * al q * ov p q * ((x.ofLp k - ce p ↑k) * (x.ofLp k - ce q ↑k) * gg (ps p q) (‖x - PC p q‖ ^ 2))
  linear_combination 4*al p*al q*(x k-ce p k)*(x k-ce q k)*gem a b x
end
def bi (m : ℕ → ℕ → ℝ) (c d : ℕ → ℝ) := ∑ p ∈ range nb, ∑ q ∈ range nb, c p*d q*m p q
def lc (c : ℕ → ℝ) (x : Space) := ∑ p ∈ range nb, c p*ge p x
lemma lcD (c k x) : pd (lc c) k x = ∑ p ∈ range nb, c p*pd (ge p) k x := by
  have D : HasFDerivAt (lc c) _ x := HasFDerivAt.fun_sum fun p _ => ((geC p).differentiable (by simp) x).hasFDerivAt.const_mul (c p)
  --> D : HasFDerivAt (lc c) (∑ i ∈ range nb, c i • fderiv ℝ (ge i) x) x
  simp [pd,D.fderiv]
lemma bil {f : ℕ → Space → ℝ} {w : Space → ℝ} {m : ℕ → ℕ → ℝ} (h : ∀ p<nb, ∀ q<nb, HI (fun x => w x*(f p x*f q x)) (m p q)) (c d : ℕ → ℝ) : HI (fun x => w x*((∑ p ∈ range nb, c p*f p x)*∑ p ∈ range nb, d p*f p x)) (bi m c d) := by
  refine (HI.sum _ fun p hp => HI.sum _ fun q hq => (h p (mem_range.1 hp) q (mem_range.1 hq)).mul (c p*d q)).cg (fun x => ?_) rfl
  --> x : Space  ⊢ … = ∑ i ∈ range nb, ∑ i_1 ∈ range nb, c i * d i_1 * (w x * (f i x * f i_1 x))
  rw [sum_mul_sum]; simp only [mul_sum]; congr! 2; /-> x✝¹ : ℕ;  a✝¹ : x✝¹ ∈ range nb;  x✝ : ℕ;  a✝ : x✝ ∈ range nb  ⊢ w x * (c x✝¹ * f x✝¹ x * (d x✝ * f x✝ x)) = c x✝¹ * d x✝ * (w x * (f x✝¹ x * f x✝ x)) -/ ring
lemma bis (c d) : bi ov c d=bi ov d c := by
  rw [bi,sum_comm]; refine sum_congr rfl fun p _ => sum_congr rfl fun q _ => ?_
  --> p : ℕ;  x✝¹ : p ∈ range nb;  q : ℕ;  x✝ : q ∈ range nb  ⊢ c q * d p * ov q p = d p * c q * ov p q
  simp only [ov,ps,add_comm (al q),mul_comm (al q),mul_comm (c q),sub_sq_comm (ce q _)]
lemma gso (h : ∀ i<17, 0<nn i) (i) : i<17 → ∀ j < i, i/9=j/9 → bi ov (gs i) (gs j)=0 := by
  induction i using Nat.strong_induction_on with | _ i ih => ?_
  --> ih : ∀ m < i, m < 17 → ∀ j < m, m / 9 = j / 9 → bi ov (gs m) (gs j) = 0
  intro hi j hj s
  --> hi : i < 17;  j : ℕ;  hj : j < i;  s : i / 9 = j / 9
  obtain ⟨t,ht⟩ : ∃ t : ℕ → ℝ, ∀ l, t l = if i/9=l/9 then bi ov (co i) (gs l)/nn l else 0 := ⟨_,fun _ => rfl⟩
  have e r : gs i r = co i r-∑ l ∈ range i, t l*gs l r := by rw [gs]; /-> ⊢ co i r - ∑ j ∈ range i, (if i / 9 = j / 9 then (∑ p ∈ range nb, ∑ q ∈ range nb, co i p * gs j q * ov p q) / ∑ p ∈ range nb, ∑ q ∈ range nb, gs j p * gs j q * ov p q else 0) * gs j r = … -/ simp only [ht,bi,nn]
  have : bi ov (gs i) (gs j) = bi ov (co i) (gs j)-∑ l ∈ range i, t l*bi ov (gs l) (gs j) := by
    simp only [bi,e,sub_mul,sum_sub_distrib,sum_mul,mul_sum,mul_assoc,sum_comm (s:=range i) (t:=range nb)]
  rw [this,sum_eq_single_of_mem j (mem_range.2 hj),ht,if_pos s]
  --> ⊢ bi ov (co i) (gs j) - bi ov (co i) (gs j) / nn j * bi ov (gs j) (gs j) = 0
  · exact sub_eq_zero.2 (div_mul_cancel₀ _ (h j (by omega)).ne').symm
  --> ⊢ ∀ b ∈ range i, b ≠ j → t b * bi ov (gs b) (gs j) = 0
  intro l hl n; rw [mem_range] at hl; rw [ht]; split_ifs; swap; /-> l : ℕ;  hl : l < i;  n : l ≠ j;  h✝ : ¬i / 9 = l / 9  ⊢ 0 * bi ov (gs l) (gs j) = 0 -/ simp
  --> l : ℕ;  hl : l < i;  n : l ≠ j;  h✝ : i / 9 = l / 9
  --> ⊢ bi ov (co i) (gs l) / nn l * bi ov (gs l) (gs j) = 0
  rcases n.lt_or_gt with n|n
  --> n : l < j
  · rw [bis (gs l),ih j hj (by omega) l n (by omega),mul_zero]
  --> n : j < l
  · rw [ih l hl (by omega) j n (by omega),mul_zero]
lemma oco (h : ∀ i<17, 0<nn i) (i j : Fin 17) (s : spn i=spn j) : bi ov (oc i) (oc j)=dl i j := by
  have : bi ov (oc i) (oc j)=bi ov (gs i) (gs j)/(√(nn i)*√(nn j)) := by simp only [bi,oc,sum_div]; congr! 2; /-> x✝¹ : ℕ;  a✝¹ : x✝¹ ∈ range nb;  x✝ : ℕ;  a✝ : x✝ ∈ range nb  ⊢ gs (↑i) x✝¹ / √(nn ↑i) * (gs (↑j) x✝ / √(nn ↑j)) * ov x✝¹ x✝ = gs (↑i) x✝¹ * gs (↑j) x✝ * ov x✝¹ x✝ / (√(nn ↑i) * √(nn ↑j)) -/ ring
  rw [this,dl]; rcases lt_trichotomy i j with n|rfl|n
  --> n : i < j  ⊢ bi ov (gs ↑i) (gs ↑j) / (√(nn ↑i) * √(nn ↑j)) = if i = j then 1 else 0
  · rw [bis,gso h j j.2 i n s.symm]; /-> ⊢ 0 / (√(nn ↑i) * √(nn ↑j)) = if i = j then 1 else 0 -/ simp [n.ne]
  --> s : spn i = spn i;  this : bi ov (oc ↑i) (oc ↑i) = bi ov (gs ↑i) (gs ↑i) / (√(nn ↑i) * √(nn ↑i))
  --> ⊢ bi ov (gs ↑i) (gs ↑i) / (√(nn ↑i) * √(nn ↑i)) = if i = i then 1 else 0
  · rw [mul_self_sqrt (h i i.2).le,if_pos rfl]; /-> ⊢ bi ov (gs ↑i) (gs ↑i) / nn ↑i = 1 -/ exact div_self (h i i.2).ne'
  --> n : j < i  ⊢ bi ov (gs ↑i) (gs ↑j) / (√(nn ↑i) * √(nn ↑j)) = if i = j then 1 else 0
  · rw [gso h i i.2 j n s]; simp [n.ne']
def m4 (a b c d : Fin 17) := ∑ p ∈ range nb, ∑ q ∈ range nb, ∑ r ∈ range nb, ∑ s ∈ range nb, oc a p*oc b q*(oc c r*oc d s)*eri p q r s
lemma e2e : ∑ i, ∑ j, (m4 i i j j-if spn i=spn j then m4 i j j i else 0) = e2 := by
  have a i j : (if spn i=spn j then m4 i j j i else 0) = (if spn i=spn j then 1 else 0)*m4 i j j i := by simp
  simp only [a]; simp only [m4,mul_sum,← sum_sub_distrib,sum_comm (s:=(univ : Finset (Fin 17))) (t:=range nb)]
  --> ⊢ ∑ x ∈ range nb, ∑ x_1 ∈ range nb, ∑ x_2 ∈ range nb, ∑ y ∈ range nb, ∑ x_3, ∑ x_4, (oc (↑x_3) x * oc (↑x_3) x_1 * (oc (↑x_4) x_2 * oc (↑x_4) y) * eri x x_1 x_2 y - (if spn x_3 = spn x_4 then 1 else 0) * (oc (↑x_3) x * oc (↑x_4) x_1 * (oc (↑x_4) x_2 * oc (↑x_3) y) * eri x x_1 x_2 y)) = e2
  refine sum_congr rfl fun p _ => sum_congr rfl fun q _ => sum_congr rfl fun r _ => sum_congr rfl fun s _ => ?_
  --> p : ℕ;  x✝³ : p ∈ range nb;  q : ℕ;  x✝² : q ∈ range nb;  r : ℕ;  x✝¹ : r ∈ range nb;  s : ℕ
  --> x✝ : s ∈ range nb
  --> ⊢ ∑ x, ∑ x_1, (oc (↑x) p * oc (↑x) q * (oc (↑x_1) r * oc (↑x_1) s) * eri p q r s - (if spn x = spn x_1 then 1 else 0) * (oc (↑x) p * oc (↑x_1) q * (oc (↑x_1) r * oc (↑x) s) * eri p q r s)) = ((den 0 p q + den 1 p q) * (den 0 r s + den 1 r s) - den 0 p s * den 0 r q - den 1 p s * den 1 r q) * eri p q r s
  simp only [den,sum_range,← sum_add_distrib]; simp only [sum_mul_sum,← sum_sub_distrib]; simp only [sum_mul]
  refine sum_congr rfl fun i _ => sum_congr rfl fun j _ => ?_
  --> i : Fin 17;  x✝¹ : i ∈ univ;  j : Fin 17;  x✝ : j ∈ univ  ⊢ (long)
  have b (i : Fin 17) : i.val/9=0 ∨ i.val/9=1 := by omega
  rcases b i with h|h <;> rcases b j with k|k <;> simp only [spn,h,k,if_true,zero_ne_one,one_ne_zero,if_false] <;> ring
lemma upper (a : ∀ p<nb, 0<al p) (h : ∀ i<17, 0<nn i) {U} (hU : upp+nuclearRepulsion nuclei<U) : ∃ χ, mol.IsState χ ∧ mol.energy χ<U := by
  let φ (i : Fin 17) := lc (oc i)
  have C i : ContDiff ℝ (⊤:ℕ∞) (φ i) := ContDiff.sum fun p _ => contDiff_const.mul (geC p)
  have o i j (s : spn i=spn j) : HI (fun x => φ i x*φ j x) (dl i j) :=
    (bil (w:=fun _ => 1) (f:=ge) (fun p hp q hq => (geo (a p hp) (a q hq)).cg (fun _ => one_mul _) rfl) (oc i) (oc j)).cg (fun _ => (one_mul _).symm) (oco h i j s).symm
  have K k := Sl1 o (fun i => pd (φ i) k) (fun _ => 1) fun i j => (bil (w:=fun _ => 1) (f:=fun p => pd (ge p) k) (fun p hp q hq => (gek (a p hp) (a q hq) k).cg (fun _ => one_mul _) rfl) (oc i) (oc j)).cg (fun _ => by simp only [φ,lcD]) rfl
  --> K : ∀ (k : Fin 3), HI (fun x => ∑ i, 1 * AS (fun σ x => pd (φ (σ i)) k (x i) * ∏ k ∈ univ.erase i, φ (σ k) (x k)) x ^ 2) (↑(#GG) * ∑ i, bi (fun p q => ki p q ↑k) (oc ↑i) (oc ↑i))
  have V k := Sl1 o φ (fun x => 1/‖x-ax (zn k)‖) fun i j => bil (fun p hp q hq => gea (a p hp) (a q hq) k) (oc i) (oc j)
  --> V : ∀ (k : ℕ), HI (fun x => ∑ i, 1 / ‖x i - ax (zn k)‖ * AS (fun σ x => φ (σ i) (x i) * ∏ k ∈ univ.erase i, φ (σ k) (x k)) x ^ 2) (↑(#GG) * ∑ i, bi (fun p q => att p q k) (oc ↑i) (oc ↑i))
  simp only [← SlD C,one_mul] at K; simp only [← Sle] at V
  --> K : ∀ (k : Fin 3), HI (fun x => ∑ x_1, (fderiv ℝ (Sl φ) x) (Pi.single x_1 (EuclideanSpace.single k 1)) ^ 2) …
  --> V : ∀ (k : ℕ), HI (fun x => ∑ x_1, 1 / ‖x x_1 - ax (zn k)‖ * Sl φ x ^ 2) …
  have b {p} (hp : p ∈ range nb) := a p (mem_range.1 hp)
  --> b : ∀ {p : ℕ}, p ∈ range nb → 0 < al p
  have W := Sl2 o (m:=m4) fun i j k l => by
    --> i j k l : Fin 17
    --> ⊢ HI (fun x => φ i x.1 * φ j x.1 * (φ k x.2 * φ l x.2) * (1 / ‖x.1 - x.2‖)) (m4 i j k l)
    refine (HI.sum _ fun p hp => HI.sum _ fun q hq => HI.sum _ fun r hr => HI.sum _ fun s hs => ((geri (ps0 (b hp) (b hq)) (ps0 (b hr) (b hs)) (PC p q) (PC r s)).mul (ov p q*ov r s)).mul (oc i p*oc j q*(oc k r*oc l s))).cg (fun x => ?_) (by simp only [m4,eri,nsq,sum_range_succ,sum_range_zero,zero_add]; rfl)
    --> x : Space × Space
    --> ⊢ … = ∑ i_1 ∈ range nb, ∑ i_2 ∈ range nb, ∑ i_3 ∈ range nb, ∑ i_4 ∈ range nb, oc (↑i) i_1 * oc (↑j) i_2 * (oc (↑k) i_3 * oc (↑l) i_4) * (ov i_1 i_2 * ov i_3 i_4 * (gg (ps i_1 i_2) (‖x.1 - PC i_1 i_2‖ ^ 2) * gg (ps i_3 i_4) (‖x.2 - PC i_3 i_4‖ ^ 2) * (1 / ‖x.1 - x.2‖)))
    simp only [φ,lc,mul_assoc]; simp only [sum_mul]; simp only [mul_sum]
    refine sum_congr rfl fun p hp => sum_congr rfl fun q hq => sum_congr rfl fun r hr => sum_congr rfl fun s hs => ?_
    --> p : ℕ;  hp : p ∈ range nb;  q : ℕ;  hq : q ∈ range nb;  r : ℕ;  hr : r ∈ range nb;  s : ℕ
    --> hs : s ∈ range nb
    --> ⊢ oc (↑i) p * ge p x.1 * (oc (↑j) q * ge q x.1 * (oc (↑k) r * ge r x.2 * (oc (↑l) s * ge s x.2 * (1 / ‖x.1 - x.2‖)))) = oc (↑i) p * (oc (↑j) q * (oc (↑k) r * (oc (↑l) s * (ov p q * (ov r s * (gg (ps p q) (‖x.1 - PC p q‖ ^ 2) * (gg (ps r s) (‖x.2 - PC r s‖ ^ 2) * (1 / ‖x.1 - x.2‖))))))))
    linear_combination oc i p*oc j q*oc k r*oc l s/‖x.1-x.2‖*congrArg₂ (·*·) (gem (b hp) (b hq) x.1) (gem (b hr) (b hs) x.2)
  --> W : HI (fun x => Vee x * Sl φ x ^ 2) ((↑(#GG) * ∑ i, ∑ j, (m4 i i j j - if spn i = spn j then m4 i j j i else 0)) / 2)
  have n0 : (0:ℝ)<GG.card := Nat.cast_pos.2 (card_pos.2 ⟨1,mG.2 fun _ => rfl⟩)
  refine cutoff (SlC C) SlP n0 (Sl0 o) (((HI.sum univ fun k _ => K k).div 2).cg (fun x => ?_) rfl) (((W.sub (HI.sum (range 4) fun k _ => (V k).mul (ZZ 2 k))).add ((Sl0 o).mul (nuclearRepulsion nuclei))).cg (fun x => ?_) rfl) (lt_of_eq_of_lt ?_ hU)
  --> x : Cf
  --> ⊢ kinetic mol.mass (Sl φ) x = (∑ i, ∑ x_1, (fderiv ℝ (Sl φ) x) (Pi.single x_1 (EuclideanSpace.single i 1)) ^ 2) / 2
  · rw [sum_comm]; /-> ⊢ kinetic mol.mass (Sl φ) x = (∑ y, ∑ x_1, (fderiv ℝ (Sl φ) x) (Pi.single y (EuclideanSpace.single x_1 1)) ^ 2) / 2 -/ simp only [kinetic,mol,molecule,mul_one,sum_div]
  --> x : Cf
  --> ⊢ mol.potential x * Sl φ x ^ 2 = Vee x * Sl φ x ^ 2 - ∑ i ∈ range 4, ZZ 2 i * ∑ x_1, 1 / ‖x x_1 - ax (zn i)‖ * Sl φ x ^ 2 + nuclearRepulsion nuclei * Sl φ x ^ 2
  · simp only [pote,Vn,add_mul,sub_mul,sum_mul,mul_sum,mul_assoc]; /-> ⊢ Vee x * Sl φ x ^ 2 - ∑ x_1, ∑ x_2 ∈ range 4, ZZ 2 x_2 * (1 / ‖x x_1 - ax (zn x_2)‖ * Sl φ x ^ 2) + … = Vee x * Sl φ x ^ 2 - ∑ x_1 ∈ range 4, ∑ i, ZZ 2 x_1 * (1 / ‖x i - ax (zn x_1)‖ * Sl φ x ^ 2) + nuclearRepulsion nuclei * Sl φ x ^ 2 -/ rw [sum_comm]
  --> ⊢ ((∑ i, ↑(#GG) * ∑ i_1, bi (fun p q => ki p q ↑i) (oc ↑i_1) (oc ↑i_1)) / 2 + ((↑(#GG) * ∑ i, ∑ j, (m4 i i j j - if spn i = spn j then m4 i j j i else 0)) / 2 - ∑ i ∈ range 4, ZZ 2 i * (↑(#GG) * ∑ i_1, bi (fun p q => att p q i) (oc ↑i_1) (oc ↑i_1)) + nuclearRepulsion nuclei * ↑(#GG))) / ↑(#GG) = upp + nuclearRepulsion nuclei
  · have : e1 = ∑ i ∈ range 17, ((∑ k ∈ range 3, bi (fun p q => ki p q k) (oc i) (oc i))/2-∑ k ∈ range 4, ZZ 2 k*bi (fun p q => att p q k) (oc i) (oc i)) := rfl
    rw [e2e,upp,this,sum_range (n:=17)]
    --> ⊢ (… + (↑(#GG) * e2 / 2 - … + nuclearRepulsion nuclei * ↑(#GG))) / ↑(#GG) = ∑ i, ((∑ k ∈ range 3, bi (fun p q => ki p q k) (oc ↑i) (oc ↑i)) / 2 - ∑ k ∈ range 4, ZZ 2 k * bi (fun p q => att p q k) (oc ↑i) (oc ↑i)) + e2 / 2 + nuclearRepulsion nuclei
    simp only [sum_range_succ,sum_range_zero,zero_add,Fin.sum_univ_three,sum_sub_distrib,sum_add_distrib,← sum_div,← mul_sum,Fin.val_zero,Fin.val_one,Fin.val_two]
    field_simp; ring
end
noncomputable section
open MeasureTheory Real Finset Numerics
structure Sg where
  a : ℝ
  b : ℝ
  w : ℝ → ℝ
  c : Continuous w
  l : a<b
  p : ∀ x, a≤x → 0≤w x
  n : ∫ x in a..b, w x = 1
attribute [fun_prop] Sg.c
macro "ii" : tactic => `(tactic| (apply Continuous.intervalIntegrable; fun_prop))
lemma ftc {f g : ℝ → ℝ} (a b) (h : ∀ x, HasDerivAt f (g x) x) (c : Continuous g := by fun_prop) : ∫ x in a..b, g x = f b-f a := intervalIntegral.integral_eq_sub_of_hasDerivAt (fun x _ => h x) (by ii)
lemma dmu (a x : ℝ) : deriv (HMul.hMul a) x=a := ((hasDerivAt_id' x).const_mul a).deriv.trans (mul_one a)
lemma dsu (a x : ℝ) : deriv (HSub.hSub a) x= -1 := ((hasDerivAt_id' x).const_sub a).deriv
macro "hd" : tactic => `(tactic| (intro x; refine (DifferentiableAt.hasDerivAt (by fun_prop)).congr_deriv ?_; simp (disch := fun_prop) only [dmu,dsu,deriv_fun_add,deriv_fun_sub,deriv_fun_mul,deriv_div_const,deriv_fun_pow,deriv_id'',deriv_const',deriv.fun_neg]; push_cast; try ring1))
lemma ipoly (a b A B C : ℝ) {f : ℝ → ℝ} (h : ∀ x, f x=A+B*x+C*x^2) : ∫ x in a..b, f x = A*(b-a)+B*(b^2-a^2)/2+C*(b^3-a^3)/3 := by
  simp only [h]; rw [ftc (f:=fun x => A*x+B*x^2/2+C*x^3/3) (g:=fun x => A+B*x+C*x^2) a b (by hd)]; /-> ⊢ A * b + B * b ^ 2 / 2 + C * b ^ 3 / 3 - (A * a + B * a ^ 2 / 2 + C * a ^ 3 / 3) = … -/ ring
namespace Sg
variable (S T : Sg) {f g u v : ℝ → ℝ}
def I (f : ℝ → ℝ) := ∫ x in S.a..S.b, S.w x*f x
@[fun_prop] lemma cont {X : Type} [TopologicalSpace X] {f : X → ℝ → ℝ} (h : Continuous fun p : X × ℝ => f p.1 p.2) : Continuous fun x => S.I (f x) :=
  intervalIntegral.continuous_parametric_intervalIntegral_of_continuous' (f:=fun x y => S.w y*f x y) ((S.c.comp continuous_snd).mul h) _ _
lemma add (h : Continuous f) (k : Continuous g) : S.I (fun x => f x+g x)=S.I f+S.I g := by simp only [I,mul_add]; /-> ⊢ ∫ (x : ℝ) in S.a..S.b, S.w x * f x + S.w x * g x = (∫ (x : ℝ) in S.a..S.b, S.w x * f x) + ∫ (x : ℝ) in S.a..S.b, S.w x * g x -/ apply intervalIntegral.integral_add <;> ii
lemma sub (h : Continuous f) (k : Continuous g) : S.I (fun x => f x-g x)=S.I f-S.I g := by simp only [I,mul_sub]; /-> ⊢ ∫ (x : ℝ) in S.a..S.b, S.w x * f x - S.w x * g x = (∫ (x : ℝ) in S.a..S.b, S.w x * f x) - ∫ (x : ℝ) in S.a..S.b, S.w x * g x -/ apply intervalIntegral.integral_sub <;> ii
lemma mul (c : ℝ) : S.I (fun x => c*f x)=c*S.I f := by simp only [I,mul_left_comm _ c,intervalIntegral.integral_const_mul]
lemma const (c : ℝ) : S.I (fun _ => c)=c := by simp [I,S.n]
lemma mono (l : ∀ x, f x≤g x) (h : Continuous f := by fun_prop) (k : Continuous g := by fun_prop) : S.I f≤S.I g :=
  intervalIntegral.integral_mono_on S.l.le (by ii) (by ii) fun x hx => mul_le_mul_of_nonneg_left (l x) (S.p x hx.1)
lemma swap (f : ℝ → ℝ → ℝ) (h : Continuous fun p : ℝ × ℝ => f p.1 p.2 := by fun_prop) : S.I (fun x => T.I fun y => f x y)=T.I (fun y => S.I fun x => f x y) := by
  simp only [I,intervalIntegral.integral_of_le S.l.le,intervalIntegral.integral_of_le T.l.le,← integral_const_mul]
  --> ⊢ ∫ (x : ℝ) in Set.Ioc S.a S.b, ∫ (a : ℝ) in Set.Ioc T.a T.b, S.w x * (T.w a * f x a) ∂volume ∂volume = ∫ (x : ℝ) in Set.Ioc T.a T.b, ∫ (a : ℝ) in Set.Ioc S.a S.b, T.w x * (S.w a * f a x) ∂volume ∂volume
  rw [integral_integral_swap]; /-> ⊢ ∫ (y : ℝ) in Set.Ioc T.a T.b, ∫ (x : ℝ) in Set.Ioc S.a S.b, S.w x * (T.w y * f x y) ∂volume ∂volume = … -/ simp only [mul_left_comm]
  --> ⊢ Integrable (Function.uncurry fun x a => S.w x * (T.w a * f x a)) ((volume.restrict (Set.Ioc S.a S.b)).prod (volume.restrict (Set.Ioc T.a T.b)))
  rw [Measure.prod_restrict]
  --> ⊢ Integrable … ((volume.prod volume).restrict (Set.Ioc S.a S.b ×ˢ Set.Ioc T.a T.b))
  exact (ContinuousOn.integrableOn_compact (isCompact_Icc.prod isCompact_Icc) ((S.c.comp continuous_fst).mul ((T.c.comp continuous_snd).mul h)).continuousOn).mono_set (Set.prod_mono Set.Ioc_subset_Icc_self Set.Ioc_subset_Icc_self)
lemma var (f : ℝ → ℝ) (h : Continuous f := by fun_prop) : S.I (fun x => (f x-S.I f)^2)=S.I (fun x => f x^2)-S.I f^2 := by
  simp only [show ∀ x, (f x-S.I f)^2=f x^2-2*S.I f*f x+S.I f^2 by intro; /-> x✝ : ℝ  ⊢ (f x✝ - S.I f) ^ 2 = f x✝ ^ 2 - 2 * S.I f * f x✝ + S.I f ^ 2 -/ ring]
  --> ⊢ (S.I fun x => f x ^ 2 - 2 * S.I f * f x + S.I f ^ 2) = (S.I fun x => f x ^ 2) - S.I f ^ 2
  simp (disch := fun_prop) only [add,sub,mul,const]; /-> ⊢ (S.I fun x => f x ^ 2) - 2 * S.I f * S.I f + S.I f ^ 2 = (S.I fun x => f x ^ 2) - S.I f ^ 2 -/ ring
lemma jen (f : ℝ → ℝ) (h : Continuous f := by fun_prop) : S.I f^2≤S.I fun x => f x^2 := by
  have := S.mono fun x => sq_nonneg (f x-S.I f)
  --> this : (S.I fun x => 0) ≤ S.I fun x => (f x - S.I f) ^ 2
  rw [const,S.var f] at this; /-> this : 0 ≤ (S.I fun x => f x ^ 2) - S.I f ^ 2 -/ linarith
lemma key {F d : ℝ → ℝ} (f : ℝ → ℝ) (h : ∀ x, HasDerivAt F (d x) x) (l : ∀ x, S.a≤x → x≤S.b → d x≤S.w x*f x) (c : Continuous d := by fun_prop) (k : Continuous f := by fun_prop) : F S.b-F S.a≤S.I f := by
  rw [← ftc _ _ h]; /-> ⊢ ∫ (x : ℝ) in S.a..S.b, d x ≤ S.I f -/ exact intervalIntegral.integral_mono_on S.l.le (by ii) (by ii) fun x hx => l x hx.1 hx.2
end Sg
macro "lin" l:Lean.Parser.Tactic.location : tactic => `(tactic| simp (disch := fun_prop) only [Sg.add,Sg.sub,Sg.mul,Sg.const] $l)
def All1 (P : (ℝ → ℝ) → (ℝ → ℝ) → Prop) := ∀ u v : ℝ → ℝ, (∀ x, HasDerivAt u (v x) x) → Continuous u → Continuous v → P u v
namespace Sg
variable (S T : Sg)
def Po (C : ℝ) := All1 fun u v => S.I (fun x => (u x-S.I u)^2) ≤ C*S.I fun x => v x^2
def Ed (L R : ℝ) := All1 fun u v => L*(u S.a-S.I u)^2+R*(u S.b-S.I u)^2 ≤ S.I fun x => v x^2
lemma po {t : ℝ → ℝ} {c C : ℝ} (d : ∀ x, HasDerivAt t ((c-x)*S.w x) x) (a : t S.a=0) (b : t S.b=0) (l : ∀ x, S.a≤x → x≤S.b → t x≤C*S.w x) : S.Po C := by
  intro u v D cu cv
  --> u v : ℝ → ℝ;  D : ∀ (x : ℝ), HasDerivAt u (v x) x;  cu : Continuous u;  cv : Continuous v
  --> ⊢ (S.I fun x => (u x - S.I u) ^ 2) ≤ C * S.I fun x => v x ^ 2
  have ct : Continuous t := continuous_iff_continuousAt.2 fun x => (d x).continuousAt
  obtain ⟨G,G0,dG⟩ : ∃ G : ℝ → ℝ, G c=0 ∧ ∀ x, HasDerivAt G (v x^2) x := ⟨fun x => ∫ y in c..x, v y^2,by simp,fun x => ((cv.pow 2).integral_hasStrictDerivAt c x).hasDerivAt⟩
  have cG : Continuous G := continuous_iff_continuousAt.2 fun x => (dG x).continuousAt
  have J x : (u x-u c)^2≤(x-c)*G x := by
    by_cases e : x=c; /-> e : x = c -/ simp [e]
    --> e : ¬x = c
    obtain ⟨k,hk⟩ : ∃ k, u x=u c+k*(x-c) := ⟨(u x-u c)/(x-c),by have := sub_ne_zero.2 e; field_simp; /-> this : x - c ≠ 0  ⊢ u x = u c + (u x - u c) -/ ring⟩
    have m : Monotone fun x => G x-2*k*u x+k^2*x := monotone_of_hasDerivAt_nonneg (fun x => ((dG x).sub ((D x).const_mul (2*k))).add ((hasDerivAt_id' x).const_mul (k^2))) fun x => by dsimp; /-> e : ¬x✝ = c;  hk : u x✝ = u c + k * (x✝ - c)  ⊢ 0 ≤ v x ^ 2 - 2 * k * v x + k ^ 2 * 1 -/ nlinarith [sq_nonneg (v x-k)]
    rcases le_total x c with h|h <;> have := mul_nonneg (sub_nonneg.2 h) (sub_nonneg.2 (m h)) <;> simp only [hk,G0] at this ⊢ <;> linarith
  have K := S.key (fun x => C*v x^2-(u x-u c)^2) (fun x => (d x).mul (dG x)) (fun x h k => by have := S.p x h; /-> x : ℝ;  h : S.a ≤ x;  k : x ≤ S.b;  this : 0 ≤ S.w x  ⊢ (c - x) * S.w x * G x + t x * v x ^ 2 ≤ S.w x * (C * v x ^ 2 - (u x - u c) ^ 2) -/ linear_combination S.w x*J x+v x^2*l x h k)
  --> K : (t * G) S.b - (t * G) S.a ≤ S.I fun x => C * v x ^ 2 - (u x - u c) ^ 2
  simp only [Pi.mul_apply,a,b] at K
  --> K : 0 * G S.b - 0 * G S.a ≤ S.I fun x => C * v x ^ 2 - (u x - u c) ^ 2
  have V := S.var (fun x => u x-u c)
  --> V : (S.I fun x => (u x - u c - S.I fun x => u x - u c) ^ 2) = (S.I fun x => (u x - u c) ^ 2) - (S.I fun x => u x - u c) ^ 2
  lin at K V; simp only [sub_sub_sub_cancel_right] at V
  --> K : 0 * G S.b - 0 * G S.a ≤ (C * S.I fun x => v x ^ 2) - S.I fun x => (u x - u c) ^ 2
  --> V : (S.I fun x => (u x - S.I u) ^ 2) = (S.I fun x => (u x - u c) ^ 2) - (S.I u - u c) ^ 2
  linarith [sq_nonneg (S.I u-u c)]
lemma ed {M s t : ℝ → ℝ} {L R : ℝ} (d : ∀ x, HasDerivAt M (S.w x) x) (a : M S.a=0) (b : M S.b=1) (cs : Continuous s) (ct : Continuous t)
    (l : ∀ x, S.a<x → x<S.b → 0<S.w x ∧ 0≤M x ∧ 0≤1-M x ∧ M x≤S.w x*t x ∧ (L≠0 → 1-M x≤S.w x*s x)) (hL : L^2*∫ x in S.a..S.b, s x = L) (hR : R^2*∫ x in S.a..S.b, t x = R) : S.Ed L R := by
  intro u v D cu cv
  --> u v : ℝ → ℝ;  D : ∀ (x : ℝ), HasDerivAt u (v x) x;  cu : Continuous u;  cv : Continuous v
  --> ⊢ L * (u S.a - S.I u) ^ 2 + R * (u S.b - S.I u) ^ 2 ≤ S.I fun x => v x ^ 2
  have cM : Continuous M := continuous_iff_continuousAt.2 fun x => (d x).continuousAt
  have K (p q : ℝ) (hp : L=0 → p=0) : 2*p*(S.I u-u S.a)+2*q*(u S.b-S.I u) ≤ S.I (fun x => v x^2)+p^2*(∫ x in S.a..S.b, s x)+q^2*∫ x in S.a..S.b, t x := by
    have F := ftc S.a S.b (fun x => (((d x).const_mul (2*(q-p))).const_add (2*p)).mul (D x))
    --> F : ∫ (x : ℝ) in S.a..S.b, 2 * (q - p) * S.w x * u x + (2 * p + 2 * (q - p) * M x) * v x = ((fun x => 2 * p + 2 * (q - p) * M x) * u) S.b - ((fun x => 2 * p + 2 * (q - p) * M x) * u) S.a
    have G := F.ge.trans (intervalIntegral.integral_mono_on_of_le_Ioo (g:=fun x => S.w x*v x^2+2*(q-p)*(S.w x*u x)+p^2*s x+q^2*t x) S.l.le (by ii) (by ii) fun x hx => by
      --> x : ℝ;  hx : x ∈ Set.Ioo S.a S.b
      --> ⊢ 2 * (q - p) * S.w x * u x + (2 * p + 2 * (q - p) * M x) * v x ≤ S.w x * v x ^ 2 + 2 * (q - p) * (S.w x * u x) + p ^ 2 * s x + q ^ 2 * t x
      obtain ⟨h0,h1,h2,h3,h4⟩ := l x hx.1 hx.2
      --> h0 : 0 < S.w x;  h1 : 0 ≤ M x;  h2 : 0 ≤ 1 - M x;  h3 : M x ≤ S.w x * t x
      --> h4 : L ≠ 0 → 1 - M x ≤ S.w x * s x
      refine le_of_mul_le_mul_left ?_ h0
      --> ⊢ S.w x * (2 * (q - p) * S.w x * u x + (2 * p + 2 * (q - p) * M x) * v x) ≤ S.w x * (… + q ^ 2 * t x)
      have h5 : p^2*(1-M x)≤p^2*(S.w x*s x) := by
        by_cases e : L=0; simp [hp e]; /-> e : ¬L = 0 -/ linear_combination p^2*h4 e
      linear_combination q^2*h3+h5+mul_nonneg h1 (sq_nonneg (S.w x*v x-q))+mul_nonneg h2 (sq_nonneg (S.w x*v x-p)))
    --> G : ((fun x => 2 * p + 2 * (q - p) * M x) * u) S.b - ((fun x => 2 * p + 2 * (q - p) * M x) * u) S.a ≤ ∫ (u_1 : ℝ) in S.a..S.b, S.w u_1 * v u_1 ^ 2 + 2 * (q - p) * (S.w u_1 * u u_1) + p ^ 2 * s u_1 + q ^ 2 * t u_1
    simp (disch := ii) only [intervalIntegral.integral_add,intervalIntegral.integral_const_mul,Pi.mul_apply,a,b] at G
    --> G : (2 * p + 2 * (q - p) * 1) * u S.b - (2 * p + 2 * (q - p) * 0) * u S.a ≤ (((∫ (x : ℝ) in S.a..S.b, S.w x * v x ^ 2) + 2 * (q - p) * ∫ (x : ℝ) in S.a..S.b, S.w x * u x) + p ^ 2 * ∫ (x : ℝ) in S.a..S.b, s x) + q ^ 2 * ∫ (x : ℝ) in S.a..S.b, t x
    unfold I; /-> ⊢ 2 * p * ((∫ (x : ℝ) in S.a..S.b, S.w x * u x) - u S.a) + 2 * q * (u S.b - ∫ (x : ℝ) in S.a..S.b, S.w x * u x) ≤ ((∫ (x : ℝ) in S.a..S.b, S.w x * (fun x => v x ^ 2) x) + p ^ 2 * ∫ (x : ℝ) in S.a..S.b, s x) + q ^ 2 * ∫ (x : ℝ) in S.a..S.b, t x -/ linarith
  linear_combination K (L*(S.I u-u S.a)) (R*(u S.b-S.I u)) (by simp +contextual)+(S.I u-u S.a)^2*hL+(u S.b-S.I u)^2*hR
def Fl (W : ℝ → ℝ) (m e : ℝ) := All1 fun u v => m*S.I (fun x => u x^2)-e*S.I (fun x => v x^2) ≤ ∫ x in S.a..S.b, W x*u x^2
lemma fl {t W : ℝ → ℝ} {m P k : ℝ} (k0 : 0<k) (cW : Continuous W) (d : ∀ x, HasDerivAt t (W x-m*S.w x) x) (a : t S.a=0) (b : t S.b=0) (l : ∀ x, S.a≤x → x≤S.b → |t x|≤P*S.w x) : S.Fl W (m-P*k) (P/k) := by
  intro u v D cu cv
  --> u v : ℝ → ℝ;  D : ∀ (x : ℝ), HasDerivAt u (v x) x;  cu : Continuous u;  cv : Continuous v
  --> ⊢ (((m - P * k) * S.I fun x => u x ^ 2) - P / k * S.I fun x => v x ^ 2) ≤ ∫ (x : ℝ) in S.a..S.b, W x * u x ^ 2
  have ct : Continuous t := continuous_iff_continuousAt.2 fun x => (d x).continuousAt
  have F := ftc S.a S.b (fun x => (d x).fun_mul ((D x).fun_mul (D x)))
  --> F : ∫ (x : ℝ) in S.a..S.b, (W x - m * S.w x) * (u x * u x) + t x * (v x * u x + u x * v x) = t S.b * (u S.b * u S.b) - t S.a * (u S.a * u S.a)
  have G := F.ge.trans (intervalIntegral.integral_mono_on (g:=fun x => W x*u x^2+(P*k-m)*(S.w x*u x^2)+P/k*(S.w x*v x^2)) S.l.le (by ii) (by ii) fun x hx => by
    --> x : ℝ;  hx : x ∈ Set.Icc S.a S.b
    --> ⊢ (W x - m * S.w x) * (u x * u x) + t x * (v x * u x + u x * v x) ≤ W x * u x ^ 2 + (P * k - m) * (S.w x * u x ^ 2) + P / k * (S.w x * v x ^ 2)
    obtain ⟨h1,h2⟩ := abs_le.1 (l x hx.1 hx.2)
    --> h1 : -(P * S.w x) ≤ t x;  h2 : t x ≤ P * S.w x
    linear_combination (norm := skip) (k*u x-v x)^2/(2*k)*h1+(k*u x+v x)^2/(2*k)*h2
    --> ⊢ … + ((k * u x - v x) ^ 2 / (2 * k) * t x + (k * u x + v x) ^ 2 / (2 * k) * (P * S.w x)) - (… + ((k * u x - v x) ^ 2 / (2 * k) * -(P * S.w x) + (k * u x + v x) ^ 2 / (2 * k) * t x)) ≤ 0
    apply le_of_eq; field_simp; /-> ⊢ u x * ((W x - m * S.w x) * u x + t x * v x * (1 + 1)) * k * 2 + (t x * (u x * k - v x) ^ 2 + S.w x * (u x * k + v x) ^ 2 * P) - (2 * (u x ^ 2 * k * (W x + S.w x * (k * P - m)) + S.w x * v x ^ 2 * P) + (-(S.w x * (u x * k - v x) ^ 2 * P) + t x * (u x * k + v x) ^ 2)) = k * 2 * 0 -/ ring)
  --> G : t S.b * (u S.b * u S.b) - t S.a * (u S.a * u S.a) ≤ ∫ (u_1 : ℝ) in S.a..S.b, W u_1 * u u_1 ^ 2 + (P * k - m) * (S.w u_1 * u u_1 ^ 2) + P / k * (S.w u_1 * v u_1 ^ 2)
  simp (disch := ii) only [intervalIntegral.integral_add,intervalIntegral.integral_const_mul,a,b] at G
  --> G : 0 * (u S.b * u S.b) - 0 * (u S.a * u S.a) ≤ ((∫ (x : ℝ) in S.a..S.b, W x * u x ^ 2) + (P * k - m) * ∫ (x : ℝ) in S.a..S.b, S.w x * u x ^ 2) + P / k * ∫ (x : ℝ) in S.a..S.b, S.w x * v x ^ 2
  dsimp only [I]; /-> ⊢ ((m - P * k) * ∫ (x : ℝ) in S.a..S.b, S.w x * u x ^ 2) - P / k * ∫ (x : ℝ) in S.a..S.b, S.w x * v x ^ 2 ≤ … -/ linarith
lemma der {f g : ℝ → ℝ → ℝ} (d : ∀ x t, HasDerivAt (f · x) (g t x) t) (cf : Continuous fun p : ℝ × ℝ => f p.1 p.2) (cg : Continuous fun p : ℝ × ℝ => g p.1 p.2) (t) : HasDerivAt (fun t => S.I (f t)) (S.I (g t)) t := by
  have c1 t : Continuous (f t) := cf.comp (Continuous.prodMk_right t)
  have c2 t : Continuous (g t) := cg.comp (Continuous.prodMk_right t)
  obtain ⟨M,h⟩ := ((isCompact_closedBall t 1).prod (isCompact_uIcc (a:=S.a) (b:=S.b))).exists_bound_of_continuousOn ((S.c.comp continuous_snd).mul cg).continuousOn
  --> M : ℝ
  --> h : ∀ x ∈ Metric.closedBall t 1 ×ˢ Set.uIcc S.a S.b, ‖(S.w ∘ Prod.snd * fun p => g p.1 p.2) x‖ ≤ M
  exact (intervalIntegral.hasDerivAt_integral_of_dominated_loc_of_deriv_le (F:=fun t x => S.w x*f t x) (F':=fun t x => S.w x*g t x) (bound:=fun _ => M) (Metric.closedBall_mem_nhds t one_pos) (.of_forall fun t => (S.c.mul (c1 t)).aestronglyMeasurable) ((S.c.mul (c1 t)).intervalIntegrable _ _) (S.c.mul (c2 t)).aestronglyMeasurable (.of_forall fun x hx t ht => h (t,x) ⟨ht,Set.uIoc_subset_uIcc hx⟩) (by ii) (.of_forall fun x _ t _ => (d x t).const_mul _)).2
end Sg
@[simps] def SZ {c e : ℝ} (h : c<e) : Sg := ⟨c,e,fun _ => 1/(e-c),by fun_prop,h,fun _ _ => by have := sub_pos.2 h; positivity,by simp [(sub_pos.2 h).ne']⟩
@[simps] def SR {a b : ℝ} (p : 0≤a) (h : a<b) : Sg := ⟨a,b,fun x => 2*x/((b-a)*(a+b)),by fun_prop,h,fun x hx => by have := sub_pos.2 h; have := p.trans hx; have := p.trans_lt h; positivity,by
  --> ⊢ ∫ (x : ℝ) in a..b, 2 * x / ((b - a) * (a + b)) = 1
  have := sub_pos.2 h; have := p.trans_lt h
  --> this✝ : 0 < b - a;  this : 0 < b
  rw [ipoly a b 0 (2/((b-a)*(a+b))) 0 fun x => by ring]; field_simp; /-> ⊢ (0 * (b - a) ^ 2 * (a + b) + (b ^ 2 - a ^ 2)) * 3 + 0 * (b - a) * (a + b) * (b ^ 3 - a ^ 3) = (b - a) * (a + b) * 3 -/ ring⟩
macro "sg" : tactic => `(tactic| try simp only [SZ_a,SZ_b,SZ_w,SR_a,SR_b,SR_w])
lemma qb (a b x : ℝ) : (x-a)*(b-x)≤(b-a)^2/4 := by nlinarith [sq_nonneg (2*x-a-b)]
section
variable {a b : ℝ} (p : 0≤a) (h : a<b)
lemma zpo : (SZ h).Po ((b-a)^2/8) := by
  have := sub_pos.2 h
  --> this : 0 < b - a
  apply Sg.po _ (t:=fun x => (x-a)*(b-x)/2/(b-a)) (c:=(a+b)/2) <;> sg
  --> ⊢ ∀ (x : ℝ), HasDerivAt (fun x => (x - a) * (b - x) / 2 / (b - a)) (((a + b) / 2 - x) * (1 / (b - a))) x
  · hd
  --> ⊢ (a - a) * (b - a) / 2 / (b - a) = 0
  · simp
  --> ⊢ (b - a) * (b - b) / 2 / (b - a) = 0
  · simp
  --> ⊢ ∀ (x : ℝ), a ≤ x → x ≤ b → (x - a) * (b - x) / 2 / (b - a) ≤ (b - a) ^ 2 / 8 * (1 / (b - a))
  · intro x _ _; /-> x : ℝ;  a✝¹ : a ≤ x;  a✝ : x ≤ b -/ linear_combination 1/2/(b-a)*qb a b x
lemma rpo : (SR p h).Po ((b-a)^2/12*(1+b/(a+b))) := by
  have := sub_pos.2 h; have := p.trans_lt h
  --> this✝ : 0 < b - a;  this : 0 < b
  apply Sg.po _ (t:=fun x => (x-a)*(b-x)*(x+a*b/(a+b))*(2/3/((b-a)*(a+b)))) (c:=2/3*(a*a+a*b+b*b)/(a+b)) <;> sg
  --> ⊢ ∀ (x : ℝ), HasDerivAt (fun x => (x - a) * (b - x) * (x + a * b / (a + b)) * (2 / 3 / ((b - a) * (a + b)))) ((2 / 3 * (a * a + a * b + b * b) / (a + b) - x) * (2 * x / ((b - a) * (a + b)))) x
  · hd; field_simp; /-> ⊢ (((1 - 0) * (b - x✝) + -(x✝ - a)) * (x✝ * (a + b) + b * a) + (b - x✝) * (x✝ - a) * (a + b + 0 * (b + a))) * 2 + 0 * (b - x✝) * (x✝ - a) * (x✝ * (a + b) + b * a) = x✝ * 2 * (2 * (a * (a + b) + b ^ 2) - x✝ * (a + b) * 3) -/ ring
  --> ⊢ (a - a) * (b - a) * (a + a * b / (a + b)) * (2 / 3 / ((b - a) * (a + b))) = 0
  · simp
  --> ⊢ (b - a) * (b - b) * (b + a * b / (a + b)) * (2 / 3 / ((b - a) * (a + b))) = 0
  · simp
  --> ⊢ ∀ (x : ℝ), a ≤ x → x ≤ b → (x - a) * (b - x) * (x + a * b / (a + b)) * (2 / 3 / ((b - a) * (a + b))) ≤ (b - a) ^ 2 / 12 * (1 + b / (a + b)) * (2 * x / ((b - a) * (a + b)))
  · intro x k _; have := p.trans k
    --> x : ℝ;  k : a ≤ x;  a✝ : x ≤ b;  this : 0 ≤ x
    calc _ ≤ (b-a)^2/4*(x+x*b/(a+b))*(2/3/((b-a)*(a+b))) := by gcongr ?_*(_+?_*_/_)*_; /-> ⊢ (x - a) * (b - x) ≤ (b - a) ^ 2 / 4 -/ exact qb ..
      _ = _ := by ring
lemma zed : (SZ h).Ed (2/(b-a)^2) (2/(b-a)^2) := by
  have := sub_pos.2 h
  --> this : 0 < b - a
  apply Sg.ed _ (M:=fun x => (x-a)/(b-a)) (t:=fun x => x-a) (s:=fun x => b-x) <;> sg
  --> ⊢ ∀ (x : ℝ), HasDerivAt (fun x => (x - a) / (b - a)) (1 / (b - a)) x
  · hd
  --> ⊢ (a - a) / (b - a) = 0
  · simp
  --> ⊢ (b - a) / (b - a) = 1
  · field_simp
  --> ⊢ Continuous fun x => b - x
  · fun_prop
  --> ⊢ Continuous fun x => x - a
  · fun_prop
  --> ⊢ ∀ (x : ℝ), a < x → x < b → 0 < 1 / (b - a) ∧ 0 ≤ (x - a) / (b - a) ∧ 0 ≤ 1 - (x - a) / (b - a) ∧ (x - a) / (b - a) ≤ 1 / (b - a) * (x - a) ∧ (2 / (b - a) ^ 2 ≠ 0 → 1 - (x - a) / (b - a) ≤ 1 / (b - a) * (b - x))
  · intro x k l; /-> x : ℝ;  k : a < x;  l : x < b -/ refine ⟨by positivity,?_,?_,?_,fun _ => ?_⟩ <;> field_simp <;> linarith
  --> ⊢ (2 / (b - a) ^ 2) ^ 2 * ∫ (x : ℝ) in a..b, b - x = 2 / (b - a) ^ 2
  · rw [ipoly a b b (-1) 0 fun x => by ring]; field_simp; /-> ⊢ (2 * b * (b - a) + -(b ^ 2 - a ^ 2)) * 3 + 2 * 0 * (b ^ 3 - a ^ 3) = (b - a) ^ 2 * 3 -/ ring
  --> ⊢ (2 / (b - a) ^ 2) ^ 2 * ∫ (x : ℝ) in a..b, x - a = 2 / (b - a) ^ 2
  · rw [ipoly a b (-a) 1 0 fun x => by ring]; field_simp; /-> ⊢ (-(2 * a * (b - a)) + (b ^ 2 - a ^ 2)) * 3 + 2 * 0 * (b ^ 3 - a ^ 3) = (b - a) ^ 2 * 3 -/ ring
lemma red : (SR p h).Ed (6*a/((b-a)^2*(2*a+b))) (6*b/((b-a)^2*(2*b+a))) := by
  have := sub_pos.2 h; have := p.trans_lt h
  --> this✝ : 0 < b - a;  this : 0 < b
  apply Sg.ed _ (M:=fun x => (x^2-a^2)/((b-a)*(a+b))) (t:=fun x => x-a-(x-a)^2/(2*b)) (s:=fun x => b-x+(b-x)^2/(2*a)) <;> sg
  --> ⊢ ∀ (x : ℝ), HasDerivAt (fun x => (x ^ 2 - a ^ 2) / ((b - a) * (a + b))) (2 * x / ((b - a) * (a + b))) x
  · hd
  --> ⊢ (a ^ 2 - a ^ 2) / ((b - a) * (a + b)) = 0
  · simp
  --> ⊢ (b ^ 2 - a ^ 2) / ((b - a) * (a + b)) = 1
  · field_simp; /-> ⊢ b ^ 2 - a ^ 2 = (b - a) * (a + b) -/ ring
  --> ⊢ Continuous fun x => b - x + (b - x) ^ 2 / (2 * a)
  · fun_prop
  --> ⊢ Continuous fun x => x - a - (x - a) ^ 2 / (2 * b)
  · fun_prop
  --> ⊢ ∀ (x : ℝ), a < x → x < b → 0 < 2 * x / ((b - a) * (a + b)) ∧ 0 ≤ (x ^ 2 - a ^ 2) / ((b - a) * (a + b)) ∧ 0 ≤ 1 - (x ^ 2 - a ^ 2) / ((b - a) * (a + b)) ∧ (x ^ 2 - a ^ 2) / ((b - a) * (a + b)) ≤ 2 * x / ((b - a) * (a + b)) * (x - a - (x - a) ^ 2 / (2 * b)) ∧ (6 * a / ((b - a) ^ 2 * (2 * a + b)) ≠ 0 → 1 - (x ^ 2 - a ^ 2) / ((b - a) * (a + b)) ≤ 2 * x / ((b - a) * (a + b)) * (b - x + (b - x) ^ 2 / (2 * a)))
  · intro x k l; have := p.trans_lt k
    --> x : ℝ;  k : a < x;  l : x < b;  this : 0 < x
    refine ⟨by positivity,by field_simp; nlinarith,by field_simp; nlinarith,?_,fun n => ?_⟩
    --> ⊢ (x ^ 2 - a ^ 2) / ((b - a) * (a + b)) ≤ 2 * x / ((b - a) * (a + b)) * (x - a - (x - a) ^ 2 / (2 * b))
    · field_simp; /-> ⊢ (x ^ 2 - a ^ 2) * b ≤ x * (x - a) * (b * 2 - (x - a)) -/ nlinarith [mul_nonneg (sq_nonneg (x-a)) (sub_pos.2 l).le]
    --> n : 6 * a / ((b - a) ^ 2 * (2 * a + b)) ≠ 0
    --> ⊢ 1 - (x ^ 2 - a ^ 2) / ((b - a) * (a + b)) ≤ 2 * x / ((b - a) * (a + b)) * (b - x + (b - x) ^ 2 / (2 * a))
    · have : 0<a := p.lt_of_ne (by rintro rfl; /-> p : 0 ≤ 0;  h : 0 < b;  this : 0 < b - 0;  k : 0 < x;  n : 6 * 0 / ((b - 0) ^ 2 * (2 * 0 + b)) ≠ 0  ⊢ False -/ simp at n)
      field_simp; /-> ⊢ a * ((b - a) * (a + b) - (x ^ 2 - a ^ 2)) ≤ x * (b - x) * (a * 2 + (b - x)) -/ nlinarith [mul_nonneg (sq_nonneg (b-x)) (sub_pos.2 k).le]
  --> ⊢ … ^ 2 * ∫ (x : ℝ) in a..b, b - x + (b - x) ^ 2 / (2 * a) = 6 * a / ((b - a) ^ 2 * (2 * a + b))
  · rcases p.eq_or_lt with rfl|p; /-> p : 0 ≤ 0;  h : 0 < b;  this : 0 < b - 0  ⊢ (6 * 0 / ((b - 0) ^ 2 * (2 * 0 + b))) ^ 2 * ∫ (x : ℝ) in 0..b, b - x + (b - x) ^ 2 / (2 * 0) = 6 * 0 / ((b - 0) ^ 2 * (2 * 0 + b)) -/ simp
    --> p : 0 < a
    rw [ipoly a b (b+b^2/(2*a)) (-1-b/a) (1/(2*a)) fun x => by ring]; field_simp; /-> ⊢ 6 * ((b * (b - a) * (a * 2 + b) + (-a - b) * (b ^ 2 - a ^ 2)) * 3 + (b ^ 3 - a ^ 3)) = (b - a) ^ 2 * 2 * (a * 2 + b) * 3 -/ ring
  --> ⊢ … ^ 2 * ∫ (x : ℝ) in a..b, x - a - (x - a) ^ 2 / (2 * b) = 6 * b / ((b - a) ^ 2 * (2 * b + a))
  · rw [ipoly a b (-a-a^2/(2*b)) (1+a/b) (-1/(2*b)) fun x => by ring]; field_simp; /-> ⊢ 6 * ((a * (b - a) * (-(b * 2) - a) + (b + a) * (b ^ 2 - a ^ 2)) * 3 + -(b ^ 3 - a ^ 3)) = (b - a) ^ 2 * 2 * (b * 2 + a) * 3 -/ ring
lemma zfl (B C : ℝ) {k P : ℝ} (k0 : 0<k) (hP : P=(b-a)^2/4*(|C+B*(a+b)|/2+|B| *(b-a)/6)) : (SZ h).Fl (fun x => (B*x^2+C*x)/(b-a)) (B*(a*a+a*b+b*b)/3+C*(a+b)/2-P*k) (P/k) := by
  have h0 := sub_pos.2 h
  --> h0 : 0 < b - a
  apply Sg.fl _ (t:=fun x => (x-a)*(b-x)*(-(C/2+B*(x+a+b)/3))/(b-a)) k0 (by fun_prop) <;> sg
  --> ⊢ ∀ (x : ℝ), HasDerivAt (fun x => (x - a) * (b - x) * -(C / 2 + B * (x + a + b) / 3) / (b - a)) ((B * x ^ 2 + C * x) / (b - a) - (B * (a * a + a * b + b * b) / 3 + C * (a + b) / 2) * (1 / (b - a))) x
  · hd
  --> ⊢ (a - a) * (b - a) * -(C / 2 + B * (a + a + b) / 3) / (b - a) = 0
  · simp
  --> ⊢ (b - a) * (b - b) * -(C / 2 + B * (b + a + b) / 3) / (b - a) = 0
  · simp
  --> ⊢ ∀ (x : ℝ), a ≤ x → x ≤ b → |(x - a) * (b - x) * -(C / 2 + B * (x + a + b) / 3) / (b - a)| ≤ P * (1 / (b - a))
  · intro x k l
    --> k0 : 0 < k✝;  x : ℝ;  k : a ≤ x;  l : x ≤ b
    have e : |C/2+B*(x+a+b)/3| ≤ |C+B*(a+b)|/2+|B| *(b-a)/6 := by
      rw [show C/2+B*(x+a+b)/3=(C+B*(a+b))/2+B*(2*x-a-b)/6 by ring]
      --> ⊢ |(C + B * (a + b)) / 2 + B * (2 * x - a - b) / 6| ≤ |C + B * (a + b)| / 2 + |B| * (b - a) / 6
      refine (abs_add_le ..).trans ?_; simp only [abs_div,abs_mul,Nat.abs_ofNat]; gcongr; rw [abs_le]; /-> ⊢ -(b - a) ≤ 2 * x - a - b ∧ 2 * x - a - b ≤ b - a -/ constructor <;> linarith
    rw [abs_div,abs_mul,abs_neg,abs_of_pos h0,abs_of_nonneg (mul_nonneg (sub_nonneg.2 k) (sub_nonneg.2 l)),hP,mul_one_div]
    --> ⊢ (x - a) * (b - x) * |C / 2 + B * (x + a + b) / 3| / (b - a) ≤ (b - a) ^ 2 / 4 * (|C + B * (a + b)| / 2 + |B| * (b - a) / 6) / (b - a)
    gcongr ?_*?_/_; exact qb ..
lemma rfl' (B Z : ℝ) {k P : ℝ} (k0 : 0<k) (hP : P=|B| *(b-a)^2*(a+b)/8+|Z| *(b-a)/(a+b)) : (SR p h).Fl (fun x => 2*(B*x^3-Z)/((b-a)*(a+b))) (B*((a^2+b^2)/2)-2*Z/(a+b)-P*k) (P/k) := by
  have := sub_pos.2 h; have := p.trans_lt h
  --> this✝ : 0 < b - a;  this : 0 < b
  apply Sg.fl _ (t:=fun x => -(B*((x-a)*(b-x)*((x+a)*(x+b))/4)+Z*((x-a)*(b-x)/(a+b)))*(2/((b-a)*(a+b)))) k0 (by fun_prop) <;> sg
  --> ⊢ ∀ (x : ℝ), HasDerivAt (fun x => -(B * ((x - a) * (b - x) * ((x + a) * (x + b)) / 4) + Z * ((x - a) * (b - x) / (a + b))) * (2 / ((b - a) * (a + b)))) (… - (B * ((a ^ 2 + b ^ 2) / 2) - 2 * Z / (a + b)) * (2 * x / ((b - a) * (a + b)))) x
  · hd; field_simp; ring
  --> ⊢ -(B * ((a - a) * (b - a) * ((a + a) * (a + b)) / 4) + Z * ((a - a) * (b - a) / (a + b))) * (2 / ((b - a) * (a + b))) = 0
  · simp
  --> ⊢ -(B * ((b - a) * (b - b) * ((b + a) * (b + b)) / 4) + Z * ((b - a) * (b - b) / (a + b))) * (2 / ((b - a) * (a + b))) = 0
  · simp
  --> ⊢ ∀ (x : ℝ), a ≤ x → x ≤ b → |-(B * ((x - a) * (b - x) * ((x + a) * (x + b)) / 4) + Z * ((x - a) * (b - x) / (a + b))) * (2 / ((b - a) * (a + b)))| ≤ P * (2 * x / ((b - a) * (a + b)))
  · intro x k l; have := p.trans k; have k1 := sub_nonneg.2 k; have l1 := sub_nonneg.2 l
    --> k0 : 0 < k✝;  x : ℝ;  k : a ≤ x;  l : x ≤ b;  this : 0 ≤ x;  k1 : 0 ≤ x - a;  l1 : 0 ≤ b - x
    rw [abs_mul,abs_neg,abs_of_pos (a:=2/_) (by positivity)]
    --> ⊢ |… + Z * ((x - a) * (b - x) / (a + b))| * (2 / ((b - a) * (a + b))) ≤ P * (2 * x / ((b - a) * (a + b)))
    calc _ ≤ (|B| *((b-a)^2/4*(2*(a+b)*x)/4)+|Z| *(x*(b-a)/(a+b)))*(2/((b-a)*(a+b))) := by
          gcongr ?_*_; refine (abs_add_le ..).trans ?_
          --> ⊢ |…| + |Z * ((x - a) * (b - x) / (a + b))| ≤ … + |Z| * (x * (b - a) / (a + b))
          rw [abs_mul B,abs_mul Z]; /-> ⊢ |B| * |… / 4| + |Z| * |(x - a) * (b - x) / (a + b)| ≤ … -/ gcongr _*?_+_*?_ <;> rw [abs_of_nonneg (by positivity)] <;> gcongr ?_*?_/_ <;> linarith [qb a b x,mul_nonneg k1 l1]
      _ = _ := by rw [hP]; /-> ⊢ … = (|B| * (b - a) ^ 2 * (a + b) / 8 + |Z| * (b - a) / (a + b)) * (2 * x / ((b - a) * (a + b))) -/ ring
end
lemma cell2 (S T : Sg) {Cr Cz L R G mr er mz ez : ℝ} {Wr Wz : ℝ → ℝ} (p1 : S.Po Cr) (p2 : T.Po Cz) (e1 : S.Ed L R) (e2 : T.Ed G G) (f1 : S.Fl Wr mr er) (f2 : T.Fl Wz mz ez)
    (u ur uz : ℝ × ℝ → ℝ) (cu : Continuous u) (c1 : Continuous ur) (c2 : Continuous uz) (d1 : ∀ z r, HasDerivAt (fun r => u (r,z)) (ur (r,z)) r) (d2 : ∀ r z, HasDerivAt (fun z => u (r,z)) (uz (r,z)) z)
    (A v x y : ℝ) (hv : v=A+mr+mz) (hx : x=1/2-er-max (-v) 0*Cr) (hy : y=1/2-ez-max (-v) 0*Cz) (x0 : 0<x) (y0 : 0<y) (L0 : 0≤L) (R0 : 0≤R) (G0 : 0≤G) (w1 : Continuous Wr) (w2 : Continuous Wz)
    (m : ℝ) (hm : m=S.I fun r => T.I fun z => u (r,z)) :
    v*m^2+x*(L*(T.I (fun z => u (S.a,z))-m)^2+R*(T.I (fun z => u (S.b,z))-m)^2)+y*(G*(S.I (fun r => u (r,T.a))-m)^2+G*(S.I (fun r => u (r,T.b))-m)^2)
    ≤ S.I (fun r => T.I fun z => 1/2*ur (r,z)^2+1/2*uz (r,z)^2+A*u (r,z)^2)+T.I (fun z => ∫ r in S.a..S.b, Wr r*u (r,z)^2)+S.I (fun r => ∫ z in T.a..T.b, Wz z*u (r,z)^2) := by
  have F1 := T.mono (fun z => f1 _ _ (d1 z) (by fun_prop) (by fun_prop))
  --> F1 : (T.I fun z => (mr * S.I fun x => u (x, z) ^ 2) - er * S.I fun x => ur (x, z) ^ 2) ≤ T.I fun z => ∫ (x : ℝ) in S.a..S.b, Wr x * u (x, z) ^ 2
  have F2 := S.mono (fun z => f2 _ _ (d2 z) (by fun_prop) (by fun_prop))
  --> F2 : (S.I fun z => (mz * T.I fun x => u (z, x) ^ 2) - ez * T.I fun x => uz (z, x) ^ 2) ≤ S.I fun z => ∫ (x : ℝ) in T.a..T.b, Wz x * u (z, x) ^ 2
  have E1 := T.mono (fun z => e1 _ _ (d1 z) (by fun_prop) (by fun_prop))
  --> E1 : (T.I fun z => L * (u (S.a, z) - S.I fun r => u (r, z)) ^ 2 + R * (u (S.b, z) - S.I fun r => u (r, z)) ^ 2) ≤ T.I fun z => S.I fun x => ur (x, z) ^ 2
  have E2 := S.mono (fun z => e2 _ _ (d2 z) (by fun_prop) (by fun_prop))
  --> E2 : (S.I fun z => G * (u (z, T.a) - T.I fun z_1 => u (z, z_1)) ^ 2 + G * (u (z, T.b) - T.I fun z_1 => u (z, z_1)) ^ 2) ≤ S.I fun z => T.I fun x => uz (z, x) ^ 2
  have P1 := T.mono (fun z => p1 _ _ (d1 z) (by fun_prop) (by fun_prop))
  --> P1 : (T.I fun z => S.I fun x => (u (x, z) - S.I fun r => u (r, z)) ^ 2) ≤ T.I fun z => Cr * S.I fun x => ur (x, z) ^ 2
  have P2 := S.mono (fun r => (T.var (fun z => u (r,z))).ge.trans (p2 _ _ (d2 r) (by fun_prop) (by fun_prop)))
  --> P2 : (S.I fun r => (T.I fun x => u (r, x) ^ 2) - (T.I fun z => u (r, z)) ^ 2) ≤ S.I fun r => Cz * T.I fun x => uz (r, x) ^ 2
  have J := (S.jen (fun r => T.I fun z => u (r,z))).trans (S.mono (fun r => T.jen (fun z => u (r,z))))
  --> J : (S.I fun r => T.I fun z => u (r, z)) ^ 2 ≤ S.I fun r => T.I fun x => u (r, x) ^ 2
  have J' := S.mono (fun r => T.jen (fun z => u (r,z)-S.I fun r => u (r,z)))
  --> J' : (S.I fun r => (T.I fun z => u (r, z) - S.I fun r => u (r, z)) ^ 2) ≤ S.I fun r => T.I fun x => (u (r, x) - S.I fun r => u (r, x)) ^ 2
  have V := S.var (fun r => T.I fun z => u (r,z))
  --> V : (S.I fun x => ((T.I fun z => u (x, z)) - S.I fun r => T.I fun z => u (r, z)) ^ 2) = (S.I fun x => (T.I fun z => u (x, z)) ^ 2) - (S.I fun r => T.I fun z => u (r, z)) ^ 2
  have J1 r := T.jen (fun z => u (r,z)-S.I fun r => u (r,z))
  --> J1 : ∀ (r : ℝ), (T.I fun z => u (r, z) - S.I fun r => u (r, z)) ^ 2 ≤ T.I fun x => (u (r, x) - S.I fun r => u (r, x)) ^ 2
  have J2 z := S.jen (fun r => u (r,z)-T.I fun z => u (r,z))
  --> J2 : ∀ (z : ℝ), (S.I fun r => u (r, z) - T.I fun z => u (r, z)) ^ 2 ≤ S.I fun x => (u (x, z) - T.I fun z => u (x, z)) ^ 2
  lin at F1 F2 E1 E2 P1 P2 J' J1 J2 ⊢
  --> F1 : ((mr * T.I fun x => S.I fun x_1 => u (x_1, x) ^ 2) - er * T.I fun x => S.I fun x_1 => ur (x_1, x) ^ 2) ≤ …
  --> F2 : ((mz * S.I fun x => T.I fun x_1 => u (x, x_1) ^ 2) - ez * S.I fun x => T.I fun x_1 => uz (x, x_1) ^ 2) ≤ …
  --> E1 : ((L * T.I fun x => (u (S.a, x) - S.I fun r => u (r, x)) ^ 2) + R * T.I fun x => (u (S.b, x) - S.I fun r => u (r, x)) ^ 2) ≤ …
  --> E2 : ((G * S.I fun x => (u (x, T.a) - T.I fun z => u (x, z)) ^ 2) + G * S.I fun x => (u (x, T.b) - T.I fun z => u (x, z)) ^ 2) ≤ …
  --> P1 : … ≤ Cr * T.I fun x => S.I fun x_1 => ur (x_1, x) ^ 2
  --> P2 : ((S.I fun x => T.I fun x_1 => u (x, x_1) ^ 2) - S.I fun x => (T.I fun z => u (x, z)) ^ 2) ≤ Cz * S.I fun x => T.I fun x_1 => uz (x, x_1) ^ 2
  --> J' : (S.I fun r => ((T.I fun x => u (r, x)) - T.I fun x => S.I fun r => u (r, x)) ^ 2) ≤ …
  --> J1 : ∀ (r : ℝ), ((T.I fun x => u (r, x)) - T.I fun x => S.I fun r => u (r, x)) ^ 2 ≤ …
  --> J2 : ∀ (z : ℝ), ((S.I fun x => u (x, z)) - S.I fun x => T.I fun z => u (x, z)) ^ 2 ≤ …
  --> ⊢ … ≤ ((((1 / 2 * S.I fun x => T.I fun x_1 => ur (x, x_1) ^ 2) + 1 / 2 * S.I fun x => T.I fun x_1 => uz (x, x_1) ^ 2) + A * S.I fun x => T.I fun x_1 => u (x, x_1) ^ 2) + …) + …
  have s0 := T.swap S (fun z r => u (r,z))
  --> s0 : (T.I fun x => S.I fun y => u (y, x)) = S.I fun y => T.I fun x => u (y, x)
  have s1 := T.swap S (fun z r => u (r,z)^2)
  --> s1 : (T.I fun x => S.I fun y => u (y, x) ^ 2) = S.I fun y => T.I fun x => u (y, x) ^ 2
  have s2 := T.swap S (fun z r => ur (r,z)^2)
  --> s2 : (T.I fun x => S.I fun y => ur (y, x) ^ 2) = S.I fun y => T.I fun x => ur (y, x) ^ 2
  have s3 := T.swap S (fun z r => (u (r,z)-S.I fun r => u (r,z))^2)
  --> s3 : (T.I fun x => S.I fun y => (u (y, x) - S.I fun r => u (r, x)) ^ 2) = S.I fun y => T.I fun x => (u (y, x) - S.I fun r => u (r, x)) ^ 2
  simp only [s0,s1,s2,s3,← hm] at F1 E1 P1 J J' V J1 J2
  --> F1 : ((mr * S.I fun y => T.I fun x => u (y, x) ^ 2) - er * S.I fun y => T.I fun x => ur (y, x) ^ 2) ≤ …
  --> E1 : … ≤ S.I fun y => T.I fun x => ur (y, x) ^ 2
  --> P1 : (S.I fun y => T.I fun x => (u (y, x) - S.I fun r => u (r, x)) ^ 2) ≤ Cr * S.I fun y => T.I fun x => ur (y, x) ^ 2
  --> J : m ^ 2 ≤ S.I fun r => T.I fun x => u (r, x) ^ 2
  --> J' : (S.I fun r => ((T.I fun x => u (r, x)) - m) ^ 2) ≤ …
  --> V : (S.I fun x => ((T.I fun z => u (x, z)) - m) ^ 2) = (S.I fun x => (T.I fun z => u (x, z)) ^ 2) - m ^ 2
  --> J1 : ∀ (r : ℝ), ((T.I fun x => u (r, x)) - m) ^ 2 ≤ T.I fun x => (u (r, x) - S.I fun r => u (r, x)) ^ 2
  --> J2 : ∀ (z : ℝ), ((S.I fun x => u (x, z)) - m) ^ 2 ≤ S.I fun x => (u (x, z) - T.I fun z => u (x, z)) ^ 2
  have n0 := le_max_right (-v) 0
  --> n0 : 0 ≤ max (-v) 0
  have n1 : 0≤v+max (-v) 0 := by linarith [le_max_left (-v) 0]
  generalize max (-v) 0 = n at *
  --> n : ℝ;  hx : x = 1 / 2 - er - n * Cr;  hy : y = 1 / 2 - ez - n * Cz;  n0 : 0 ≤ n;  n1 : 0 ≤ v + n
  linear_combination (norm := skip) F1+F2+x*(E1+L*J1 S.a+R*J1 S.b)+y*(E2+G*J2 T.a+G*J2 T.b)+n*(P1+P2+J'+V.ge)+mul_le_mul_of_nonneg_left J n1
  rw [hx,hy,hv]; apply le_of_eq; ring
lemma ang {a b : ℝ} (p : 0≤a) (h : a<b) (T : Sg) (u : ℝ × ℝ → ℝ) (c : Continuous u) : (SR p h).I (fun r => T.I fun z => r*u (r,z))^2/((a^2+b^2)/2) ≤ (SR p h).I fun r => T.I fun z => u (r,z)^2 := by
  have := sub_pos.2 h; have := p.trans_lt h
  --> this✝ : 0 < b - a;  this : 0 < b
  have e : (SR p h).I (fun r => r^2)=(a^2+b^2)/2 := by
    refine (ftc (f:=fun x => x^4/2/((b-a)*(a+b))) (g:=fun x => 2*x/((b-a)*(a+b))*x^2) a b (by hd)).trans ?_; field_simp; /-> ⊢ b ^ 4 - a ^ 4 = (b - a) * (a + b) * (a ^ 2 + b ^ 2) -/ ring
  have K (k : ℝ) := (SR p h).mono fun r => T.mono fun z => (by linarith [sq_nonneg (u (r,z)-k*r)] : 2*k*(r*u (r,z)) ≤ u (r,z)^2+k^2*r^2)
  --> K : ∀ (k : ℝ), ((SR p h).I fun r => T.I fun z => 2 * k * (r * u (r, z))) ≤ (SR p h).I fun r => T.I fun z => u (r, z) ^ 2 + k ^ 2 * r ^ 2
  lin at K ⊢; rw [e] at K
  --> K : ∀ (k : ℝ), (2 * k * (SR p h).I fun x => x * T.I fun x_1 => u (x, x_1)) ≤ ((SR p h).I fun x => T.I fun x_1 => u (x, x_1) ^ 2) + k ^ 2 * ((a ^ 2 + b ^ 2) / 2)
  --> ⊢ ((SR p h).I fun r => r * T.I fun x => u (r, x)) ^ 2 / ((a ^ 2 + b ^ 2) / 2) ≤ …
  generalize (SR p h).I (fun r => r*T.I fun z => u (r,z)) = m at *
  --> m : ℝ
  --> K : ∀ (k : ℝ), 2 * k * m ≤ ((SR p h).I fun x => T.I fun x_1 => u (x, x_1) ^ 2) + k ^ 2 * ((a ^ 2 + b ^ 2) / 2)
  --> ⊢ m ^ 2 / ((a ^ 2 + b ^ 2) / 2) ≤ (SR p h).I fun r => T.I fun z => u (r, z) ^ 2
  linear_combination (norm := skip) K (m/((a^2+b^2)/2))
  --> ⊢ m ^ 2 / ((a ^ 2 + b ^ 2) / 2) + (((SR p h).I fun x => T.I fun x_1 => u (x, x_1) ^ 2) + (m / ((a ^ 2 + b ^ 2) / 2)) ^ 2 * ((a ^ 2 + b ^ 2) / 2)) - (((SR p h).I fun r => T.I fun z => u (r, z) ^ 2) + 2 * (m / ((a ^ 2 + b ^ 2) / 2)) * m) ≤ 0
  apply le_of_eq; field_simp; /-> ⊢ m ^ 2 * 2 + (((a ^ 2 + b ^ 2) * (SR p h).I …) + m ^ 2 * 2) - (((a ^ 2 + b ^ 2) * (SR p h).I fun x => T.I fun x_1 => u (x, x_1) ^ 2) + m ^ 2 * 2 ^ 2) = (a ^ 2 + b ^ 2) * 0 -/ ring
end
noncomputable section
open MeasureTheory Real Finset Numerics
def qf (n : ℕ) (x : ℕ → ℝ) (M : ℕ → ℕ → ℝ) := ∑ a ∈ range n, ∑ b ∈ range n, x a*M a b*x b
lemma qfa (n x) (A B : ℕ → ℕ → ℝ) : qf n x (fun a b => A a b+B a b)=qf n x A+qf n x B := by simp only [qf,mul_add,add_mul,sum_add_distrib]
lemma slt {n N : ℕ} (h : n≤N) (f : ℕ → ℝ) : ∑ a ∈ range N, (if a<n then f a else 0)=∑ a ∈ range n, f a := by
  rw [← sum_filter]; congr 1; ext; simp; omega
lemma qfd {n N} (h : n≤N) (x c : ℕ → ℝ) : qf N x (fun a b => if a<n then if b=a then c a else 0 else 0)=∑ a ∈ range n, c a*x a^2 := by
  rw [← slt h]; refine sum_congr rfl fun a ha => ?_
  --> a : ℕ;  ha : a ∈ range N
  --> ⊢ ∑ b ∈ range N, x a * (fun a b => …) a b * x b = if a < n then c a * x a ^ 2 else 0
  by_cases e : a<n <;> simp [e,mem_range.1 ha]; /-> e : a < n  ⊢ x a * c a * x a = c a * x a ^ 2 -/ ring
lemma qfl {n o N} (h : n+o≤N) (x c : ℕ → ℝ) : qf N x (fun a b => if a<n then (if b=a then c a else 0)-(if b=a+o then 2*c a else 0) else 0)+qf N x (fun a b => if o≤a ∧ a-o<n then if b=a then c (a-o) else 0 else 0)=∑ a ∈ range n, c a*(x a-x (a+o))^2 := by
  trans (∑ a ∈ range n, c a*(x a^2-2*x a*x (a+o)))+∑ a ∈ range n, c a*x (a+o)^2
  swap; rw [← sum_add_distrib]; congr! 1; /-> a✝ : x✝ ∈ range n  ⊢ c x✝ * (x x✝ ^ 2 - 2 * x x✝ * x (x✝ + o)) + c x✝ * x (x✝ + o) ^ 2 = c x✝ * (x x✝ - x (x✝ + o)) ^ 2 -/ ring
  --> ⊢ … = ∑ a ∈ range n, c a * (x a ^ 2 - 2 * x a * x (a + o)) + ∑ a ∈ range n, c a * x (a + o) ^ 2
  congr 1
  --> ⊢ (qf N x fun a b => if a < n then (if b = a then c a else 0) - if b = a + o then 2 * c a else 0 else 0) = ∑ a ∈ range n, c a * (x a ^ 2 - 2 * x a * x (a + o))
  · rw [← slt (N:=N) (by omega)]; refine sum_congr rfl fun a ha => ?_
    --> a : ℕ;  ha : a ∈ range N  ⊢ ∑ b ∈ range N, x a * (fun a b => …) a b * x b = if a < n then … else 0
    by_cases e : a<n
    --> e : a < n
    · simp [e,mem_range.1 ha,mul_sub,sub_mul,show a+o<N by omega]; /-> ⊢ x a * c a * x a - x a * (2 * c a) * x (a + o) = c a * x a ^ 2 - c a * (2 * x a * x (a + o)) -/ ring
    --> e : ¬a < n
    · simp [e]
  --> ⊢ (qf N x …) = ∑ a ∈ range n, c a * x (a + o) ^ 2
  · trans ∑ a ∈ range N, if o≤a ∧ a-o<n then c (a-o)*x a^2 else 0
    --> ⊢ … = ∑ a ∈ range N, if o ≤ a ∧ a - o < n then c (a - o) * x a ^ 2 else 0
    · refine sum_congr rfl fun a ha => ?_
      --> a : ℕ;  ha : a ∈ range N  ⊢ ∑ b ∈ range N, x a * (fun a b => …) a b * x b = …
      by_cases e : o≤a ∧ a-o<n <;> simp [e,mem_range.1 ha]; /-> e : o ≤ a ∧ a - o < n  ⊢ x a * c (a - o) * x a = c (a - o) * x a ^ 2 -/ ring
    --> ⊢ (∑ a ∈ range N, if o ≤ a ∧ a - o < n then c (a - o) * x a ^ 2 else 0) = ∑ a ∈ range n, c a * x (a + o) ^ 2
    rw [← sum_filter]; /-> ⊢ ∑ a ∈ range N with o ≤ a ∧ a - o < n, c (a - o) * x a ^ 2 = ∑ a ∈ range n, c a * x (a + o) ^ 2 -/ apply sum_nbij' (·-o) (·+o) <;> simp +contextual <;> omega
lemma qfb (N x) (A B : ℕ → ℕ → ℝ) : qf (N+N) x (fun a b => if a<N then if b<N then A a b else 0 else if b<N then 0 else -B (a-N) (b-N))=qf N x A-qf N (fun a => x (N+a)) B := by
  simp only [qf,sum_range_add]; simp [sum_range,sub_eq_add_neg]
lemma qfc {N} {x y : ℕ → ℝ} (h : ∀ a<N, x a=y a) (A) : qf N x A=qf N y A := by simp [qf,sum_range,h]
def Qd (p m : ℕ) (u : ℕ → ℕ → ℝ) := ∑ j ∈ range nz, (∑ i ∈ range nr, dg p m i j*u i j^2+∑ i ∈ range (nr-1), cr p i j*(u i j-u (i+1) j)^2+∑ i ∈ range nr, cz p i j*(u i j-u i (j+1))^2)
def LF (p m k : ℕ) (u : ℕ → ℕ → ℝ) := ∑ j ∈ range nz, ∑ i ∈ range nr, FF p m k i j*u i j
def RF (p m u) := ∑ k ∈ range (rk p m), LF p m k u^2
lemma disc {p m} (r0 : 0<nr) (z0 : 0<nz) (h : ∀ j<nz, psd (nr+rk p m+(nr+rk p m)) (MM p m j)) (u) : 0≤Qd p m u+RF p m u := by
  let N := nr+rk p m
  let X (j a : ℕ) := if a<nr then (if j<nz then u a j else 0) else ∑ l ∈ range j, ∑ i ∈ range nr, FF p m (a-nr) i l*u i l
  let S j := qf N (X j) (SS p m j)
  have s0 : S 0=0 := sum_eq_zero fun a _ => sum_eq_zero fun b _ => by
    --> a : ℕ;  x✝¹ : a ∈ range N;  b : ℕ;  x✝ : b ∈ range N  ⊢ X 0 a * SS p m 0 a b * X 0 b = 0
    by_cases e : a<nr
    --> e : a < nr
    · simp [SS,e.not_ge]
    --> e : ¬a < nr
    · simp [X,e]
  have s1 : S nz= -RF p m u := by
    trans -∑ a ∈ range N, X nz a^2
    --> ⊢ S nz = -∑ a ∈ range N, X nz a ^ 2
    · rw [← sum_neg_distrib]; refine sum_congr rfl fun a ha => ?_; /-> a : ℕ;  ha : a ∈ range N  ⊢ ∑ b ∈ range N, X nz a * SS p m nz a b * X nz b = -X nz a ^ 2 -/ simp [SS,z0.ne',mem_range.1 ha,sq]
    --> ⊢ -∑ a ∈ range N, X nz a ^ 2 = -RF p m u
    simp only [N,sum_range_add]; /-> ⊢ -(∑ a ∈ range nr, X nz a ^ 2 + ∑ x ∈ range (rk p m), X nz (nr + x) ^ 2) = -RF p m u -/ simp [X,RF,LF,sum_range]
  suffices ∑ j ∈ range nz, (S (j+1)-S j)≤Qd p m u by rw [sum_range_sub] at this; /-> this : S nz - S 0 ≤ Qd p m u -/ linarith
  refine sum_le_sum fun j hj => ?_; rw [mem_range] at hj
  --> j : ℕ;  hj : j < nz
  --> ⊢ S (j + 1) - S j ≤ ∑ i ∈ range nr, dg p m i j * u i j ^ 2 + ∑ i ∈ range (nr - 1), cr p i j * (u i j - u (i + 1) j) ^ 2 + ∑ i ∈ range nr, cz p i j * (u i j - u i (j + 1)) ^ 2
  let x a := if a<N then X j a else X (j+1) (a-N)
  have x1 a (h : a<nr) : x a=u a j := by simp [x,X,h,hj,show a<N by omega]
  have H : 0≤qf (N+N) x (fun a b => MM p m j a b) := h j hj x
  have Ne : nr+rk p m=N := rfl
  simp only [MM,qfa,Ne] at H
  rw [qfb,qfd (by omega),qfc (x:=x) (y:=X j) (N:=N) (fun a h => if_pos h),qfc (x:=fun a => x (N+a)) (y:=X (j+1)) (by simp [x])] at H
  have a := qfl (n:=nr-1) (o:=1) (N:=N+N) (by omega) x (cr p · j)
  --> a : ((qf (N + N) x fun a b => if a < nr - 1 then (if b = a then cr p a j else 0) - if b = a + 1 then 2 * cr p a j else 0 else 0) + qf (N + N) x fun a b => if 1 ≤ a ∧ a - 1 < nr - 1 then if b = a then cr p (a - 1) j else 0 else 0) = ∑ a ∈ range (nr - 1), cr p a j * (x a - x (a + 1)) ^ 2
  have b := qfl (n:=nr) (o:=N) (N:=N+N) (by omega) x (cz p · j)
  --> b : ((qf (N + N) x fun a b => if a < nr then (if b = a then cz p a j else 0) - if b = a + N then 2 * cz p a j else 0 else 0) + qf (N + N) x fun a b => if N ≤ a ∧ a - N < nr then if b = a then cz p (a - N) j else 0 else 0) = ∑ a ∈ range nr, cz p a j * (x a - x (a + N)) ^ 2
  rw [sum_congr rfl fun i hi => by rw [x1 i (mem_range.1 hi)]] at H
  rw [sum_congr rfl fun i hi => by rw [x1 i (by have := mem_range.1 hi; omega),x1 (i+1) (by have := mem_range.1 hi; omega)]] at a
  --> a : … = ∑ i ∈ range (nr - 1), cr p i j * (u i j - u (i + 1) j) ^ 2
  rw [sum_congr (g:=fun i => cz p i j*(u i j-u i (j+1))^2) rfl fun i hi => by
    --> i : ℕ;  hi : i ∈ range nr  ⊢ cz p i j * (x i - x (i + N)) ^ 2 = cz p i j * (u i j - u i (j + 1)) ^ 2
    rw [x1 i (mem_range.1 hi)]; by_cases e : j+1<nz <;> simp [cz,x,X,e,mem_range.1 hi]] at b
  --> b : … = ∑ i ∈ range nr, cz p i j * (u i j - u i (j + 1)) ^ 2
  have c : qf (N+N) x (fun a b => 10000000*∑ k ∈ range (rk p m), ET p m j k a*ET p m j k b)=0 := by
    refine sum_eq_zero fun a _ => ?_; simp only [mul_sum,sum_mul]; rw [sum_comm]; refine sum_eq_zero fun k hk => ?_
    --> a : ℕ;  x✝ : a ∈ range (N + N);  k : ℕ;  hk : k ∈ range (rk p m)
    --> ⊢ ∑ x_1 ∈ range (N + N), x a * (10000000 * (ET p m j k a * ET p m j k x_1)) * x x_1 = 0
    rw [mem_range] at hk; simp only [mul_assoc,← mul_sum]
    --> hk : k < rk p m  ⊢ x a * (10000000 * (ET p m j k a * ∑ i ∈ range (N + N), ET p m j k i * x i)) = 0
    suffices ∑ b ∈ range (N+N), ET p m j k b*x b=0 by simp [this]
    simp only [ET,hk,if_true,EE,Ne,add_mul,sub_mul,sum_add_distrib,sum_sub_distrib,ite_mul,zero_mul]
    --> ⊢ (((∑ x_1 ∈ range (N + N), if x_1 < nr then FF p m k x_1 j * x x_1 else 0) + ∑ x_1 ∈ range (N + N), if x_1 = nr + k then 1.0 * x x_1 else 0) - ∑ x_1 ∈ range (N + N), if x_1 = N + (nr + k) then 1.0 * x x_1 else 0) = 0
    rw [slt (by omega),sum_congr rfl fun i hi => by rw [x1 i (mem_range.1 hi)]]
    --> ⊢ ((∑ i ∈ range nr, FF p m k i j * u i j + …) - …) = 0
    norm_num [x,X,show nr+k<N by omega,show nr+k<N+N by omega,sum_range_succ]; /-> ⊢ … + ∑ x ∈ range j, ∑ x_1 ∈ range nr, FF p m k x_1 x * u x_1 x - (∑ x ∈ range j, ∑ x_1 ∈ range nr, FF p m k x_1 x * u x_1 x + ∑ x ∈ range nr, FF p m k x j * u x j) = 0 -/ ring
  simp only [S]; /-> ⊢ qf N (X (j + 1)) (SS p m (j + 1)) - qf N (X j) (SS p m j) ≤ … -/ linarith
def TH := SZ (neg_lt_self pi_pos)
lemma THe (f) : TH.I f=(2*π)⁻¹*∫ x in -π..π, f x := by simp [TH,Sg.I,two_mul]
def fcs (n : ℤ) (f : ℝ → ℝ) := TH.I fun x => cos (n*x)*f x
def fsn (n : ℤ) (f : ℝ → ℝ) := TH.I fun x => sin (n*x)*f x
lemma pars {f : ℝ → ℝ} (c : Continuous f) : HasSum (fun n => fcs n f^2+fsn n f^2) (TH.I fun x => f x^2) := by
  have H := hasSum_sq_fourierCoeffOn (f:=fun x => (f x:ℂ)) (neg_lt_self pi_pos) ((memLp_two_iff_integrable_sq_norm (Continuous.aestronglyMeasurable (by fun_prop))).2 (Continuous.integrableOn_Ioc (by fun_prop)))
  --> H : HasSum (fun i => ‖fourierCoeffOn ⋯ (fun x => ↑(f x)) i‖ ^ 2) ((π - -π)⁻¹ • ∫ (x : ℝ) in -π..π, ‖↑(f x)‖ ^ 2)
  have e n : fourierCoeffOn (neg_lt_self pi_pos) (fun x => (f x:ℂ)) n = fcs n f-Complex.I*fsn n f := by
    have (x : ℝ) : fourier (-n) (x : AddCircle (π- -π)) • (f x:ℂ) = (cos (n*x)*f x:ℝ)-Complex.I*(sin (n*x)*f x:ℝ) := by
      rw [fourier_coe_apply,show 2*π*Complex.I*(-n:ℤ)*x/(π- -π:ℝ) = -(n*x)*Complex.I by push_cast; rw [sub_neg_eq_add,← two_mul]; field_simp,Complex.exp_mul_I]; simp; /-> ⊢ (Complex.cos (↑n * ↑x) + -(Complex.sin (↑n * ↑x) * Complex.I)) * ↑(f x) = Complex.cos (↑n * ↑x) * ↑(f x) - Complex.I * (Complex.sin (↑n * ↑x) * ↑(f x)) -/ ring
    rw [fourierCoeffOn_eq_integral]; simp only [this]
    --> ⊢ (1 / (π - -π)) • ∫ (x : ℝ) in -π..π, ↑(cos (↑n * x) * f x) - Complex.I * ↑(sin (↑n * x) * f x) = ↑(fcs n f) - Complex.I * ↑(fsn n f)
    rw [intervalIntegral.integral_sub (by ii) (by ii),intervalIntegral.integral_const_mul]
    --> ⊢ (1 / (π - -π)) • ((∫ (x : ℝ) in -π..π, ↑(cos (↑n * x) * f x)) - Complex.I * ∫ (x : ℝ) in -π..π, ↑(sin (↑n * x) * f x)) = ↑(fcs n f) - Complex.I * ↑(fsn n f)
    simp only [intervalIntegral.integral_ofReal,fcs,fsn,THe,Complex.real_smul]; push_cast; /-> ⊢ 1 / (↑π - -↑π) * (↑(∫ (x : ℝ) in -π..π, cos (↑n * x) * f x) - Complex.I * ↑(∫ (x : ℝ) in -π..π, sin (↑n * x) * f x)) = (2 * ↑π)⁻¹ * ↑(∫ (x : ℝ) in -π..π, cos (↑n * x) * f x) - Complex.I * ((2 * ↑π)⁻¹ * ↑(∫ (x : ℝ) in -π..π, sin (↑n * x) * f x)) -/ ring
  simp only [e,Complex.sq_norm] at H
  --> H : HasSum (fun i => Complex.normSq (↑(fcs i f) - Complex.I * ↑(fsn i f))) ((π - -π)⁻¹ • ∫ (x : ℝ) in -π..π, Complex.normSq ↑(f x))
  simpa [Complex.normSq_apply,THe,sq,two_mul] using H
lemma parsD {f g : ℝ → ℝ} (c : Continuous f) (k : Continuous g) (d : ∀ x, HasDerivAt f (g x) x) (p : f (-π)=f π) : HasSum (fun n : ℤ => n^2*(fcs n f^2+fsn n f^2)) (TH.I fun x => g x^2) := by
  refine (pars k).congr_fun fun n => ?_
  --> n : ℤ  ⊢ ↑n ^ 2 * (fcs n f ^ 2 + fsn n f ^ 2) = fcs n g ^ 2 + fsn n g ^ 2
  have a : TH.I (fun x => cos (n*x)*g x-n*(sin (n*x)*f x))=0 := by
    rw [THe,ftc (g:=fun x => cos (n*x)*g x-n*(sin (n*x)*f x)) _ _ fun x => (((hasDerivAt_id' x).const_mul (n:ℝ)).cos.mul (d x)).congr_deriv (by ring)]; /-> ⊢ (2 * π)⁻¹ * (((fun x => cos (↑n * x)) * f) π - ((fun x => cos (↑n * x)) * f) (-π)) = 0 -/ simp [p]
  have b : TH.I (fun x => sin (n*x)*g x+n*(cos (n*x)*f x))=0 := by
    rw [THe,ftc (g:=fun x => sin (n*x)*g x+n*(cos (n*x)*f x)) _ _ fun x => (((hasDerivAt_id' x).const_mul (n:ℝ)).sin.mul (d x)).congr_deriv (by ring)]; /-> ⊢ (2 * π)⁻¹ * (((fun x => sin (↑n * x)) * f) π - ((fun x => sin (↑n * x)) * f) (-π)) = 0 -/ simp [p]
  lin at a b; unfold fcs fsn; rw [sub_eq_zero.1 a,eq_neg_of_add_eq_zero_left b]; /-> a : ((TH.I fun x => cos (↑n * x) * g x) - ↑n * TH.I fun x => sin (↑n * x) * f x) = 0;  b : ((TH.I fun x => sin (↑n * x) * g x) + ↑n * TH.I fun x => cos (↑n * x) * f x) = 0  ⊢ ↑n ^ 2 * ((TH.I fun x => cos (↑n * x) * f x) ^ 2 + (TH.I fun x => sin (↑n * x) * f x) ^ 2) = (↑n * TH.I fun x => sin (↑n * x) * f x) ^ 2 + (-(↑n * TH.I fun x => cos (↑n * x) * f x)) ^ 2 -/ ring
lemma Sg.sum (S : Sg) (s : Finset ℕ) (f : ℕ → ℝ → ℝ) (h : ∀ i, Continuous (f i)) : S.I (fun x => ∑ i ∈ s, f i x)=∑ i ∈ s, S.I (f i) := by
  simp only [Sg.I,mul_sum]; /-> ⊢ ∫ (x : ℝ) in S.a..S.b, ∑ i ∈ s, S.w x * f i x = ∑ i ∈ s, ∫ (x : ℝ) in S.a..S.b, S.w x * f i x -/ exact intervalIntegral.integral_finset_sum fun i _ => by ii
def Ad (p : ℕ) (u : ℕ → ℕ → ℝ) := ∑ j ∈ range nz, ∑ i ∈ range nr, vol p i j/2/r2 p i*u i j^2
lemma Qde (p m u) : Qd p m u=Qd p 0 u+m^2*Ad p u := by
  simp [Qd,Ad,dg,add_mul,sum_add_distrib,mul_sum,mul_assoc]; ring
def RT (p) (u : ℕ → ℕ → ℝ → ℝ) := RF p 0 (fun i j => fcs 0 (u i j))+2*(RF p 1 (fun i j => fcs 1 (u i j))+RF p 1 (fun i j => fsn 1 (u i j)))
lemma four {p} (h : ∀ m<3, ∀ u, 0≤Qd p m u+RF p m u) (h2 : rk p 2=0) (a0 : ∀ u, 0≤Ad p u) (u v : ℕ → ℕ → ℝ → ℝ) (c : ∀ i j, Continuous (u i j)) (k : ∀ i j, Continuous (v i j)) (d : ∀ i j x, HasDerivAt (u i j) (v i j x) x) (e : ∀ i j, u i j (-π)=u i j π) : -RT p u ≤ TH.I fun t => Qd p 0 (fun i j => u i j t)+Ad p (fun i j => v i j t) := by
  let C n i j := fcs n (u i j); let S n i j := fsn n (u i j)
  have A : HasSum (fun n => Qd p 0 (C n)+Qd p 0 (S n)) (TH.I fun t => Qd p 0 (fun i j => u i j t)) := by
    have P i j a b := pars (f:=fun t => u i j t-u a b t) (by fun_prop)
    --> P : ∀ (i j a b : ℕ), HasSum (fun n => (fcs n fun t => u i j t - u a b t) ^ 2 + (fsn n fun t => u i j t - u a b t) ^ 2) (TH.I fun x => (u i j x - u a b x) ^ 2)
    simp only [fcs,fsn,mul_sub] at P; lin at P
    --> P : ∀ (i j a b : ℕ), HasSum (fun n => ((TH.I fun x => cos (↑n * x) * u i j x) - TH.I fun x => cos (↑n * x) * u a b x) ^ 2 + ((TH.I fun x => sin (↑n * x) * u i j x) - TH.I fun x => sin (↑n * x) * u a b x) ^ 2) …
    simp (disch := (intros; fun_prop)) only [Qd,Sg.sum,Sg.add,Sg.mul]
    refine (hasSum_sum fun j _ => ((hasSum_sum fun i _ => (pars (c i j)).mul_left _).add (hasSum_sum fun i _ => (P i j (i+1) j).mul_left _)).add (hasSum_sum fun i _ => (P i j i (j+1)).mul_left _)).congr_fun fun n => ?_
    --> n : ℤ  ⊢ (long)
    simp only [C,S,fcs,fsn,mul_add,sum_add_distrib]; ring
  have B : HasSum (fun n : ℤ => n^2*(Ad p (C n)+Ad p (S n))) (TH.I fun t => Ad p (fun i j => v i j t)) := by
    simp (disch := (intros; fun_prop)) only [Ad,Sg.sum,Sg.mul]
    --> ⊢ HasSum (fun n => ↑n ^ 2 * (∑ j ∈ range nz, ∑ i ∈ range nr, vol p i j / 2 / r2 p i * C n i j ^ 2 + ∑ j ∈ range nz, ∑ i ∈ range nr, vol p i j / 2 / r2 p i * S n i j ^ 2)) (∑ x ∈ range nz, ∑ x_1 ∈ range nr, vol p x_1 x / 2 / r2 p x_1 * TH.I fun x_2 => v x_1 x x_2 ^ 2)
    refine (hasSum_sum fun j _ => hasSum_sum fun i _ => (parsD (c i j) (k i j) (d i j) (e i j)).mul_left _).congr_fun fun n => ?_
    --> n : ℤ
    --> ⊢ … = ∑ i ∈ range nz, ∑ i_1 ∈ range nr, vol p i_1 i / 2 / r2 p i_1 * (↑n ^ 2 * (fcs n (u i_1 i) ^ 2 + fsn n (u i_1 i) ^ 2))
    simp only [C,S,← sum_add_distrib,mul_sum]; congr! 2; /-> a✝¹ : x✝¹ ∈ range nz;  a✝ : x✝ ∈ range nr  ⊢ ↑n ^ 2 * (vol p x✝ x✝¹ / 2 / r2 p x✝ * fcs n (u x✝ x✝¹) ^ 2 + vol p x✝ x✝¹ / 2 / r2 p x✝ * fsn n (u x✝ x✝¹) ^ 2) = vol p x✝ x✝¹ / 2 / r2 p x✝ * (↑n ^ 2 * (fcs n (u x✝ x✝¹) ^ 2 + fsn n (u x✝ x✝¹) ^ 2)) -/ ring
  rw [Sg.add _ (by unfold Qd; fun_prop) (by unfold Ad; /-> ⊢ Continuous fun t => ∑ j ∈ range nz, ∑ i ∈ range nr, vol p i j / 2 / r2 p i * (fun i j => v i j t) i j ^ 2 -/ fun_prop)]
  --> ⊢ -RT p u ≤ (TH.I fun t => Qd p 0 fun i j => u i j t) + TH.I fun t => Ad p fun i j => v i j t
  refine le_trans ?_ (sum_le_hasSum {0,1,-1} (fun n hn => ?_) (A.add B))
  --> ⊢ -RT p u ≤ ∑ i ∈ {0, 1, -1}, (Qd p 0 (C i) + Qd p 0 (S i) + ↑i ^ 2 * (Ad p (C i) + Ad p (S i)))
  · have a := h 0 (by omega) (C 0); have b := h 1 (by omega) (C 1); have c := h 1 (by omega) (S 1)
    --> a : 0 ≤ Qd p 0 (C 0) + RF p 0 (C 0);  b : 0 ≤ Qd p 1 (C 1) + RF p 1 (C 1)
    --> c : 0 ≤ Qd p 1 (S 1) + RF p 1 (S 1)
    rw [Qde] at b c
    --> b : 0 ≤ Qd p 0 (C 1) + ↑1 ^ 2 * Ad p (C 1) + RF p 1 (C 1)
    --> c : 0 ≤ Qd p 0 (S 1) + ↑1 ^ 2 * Ad p (S 1) + RF p 1 (S 1)
    have e1 : C (-1)=C 1 := by simp [C,fcs]
    have e2 : S (-1)=fun i j => -S 1 i j := by simp [S,fsn,Sg.I]
    have e3 : Qd p 0 (S 0)=0 := by simp [Qd,S,fsn,Sg.I]
    have e4 : Qd p 0 (S (-1))=Qd p 0 (S 1) := by simp only [e2,Qd,← neg_sub',neg_sq]
    have e5 : Ad p (S (-1))=Ad p (S 1) := by simp only [e2,Ad,neg_sq]
    change -(RF p 0 (C 0)+2*(RF p 1 (C 1)+RF p 1 (S 1)))≤_
    --> ⊢ -(RF p 0 (C 0) + 2 * (RF p 1 (C 1) + RF p 1 (S 1))) ≤ …
    norm_num [e1,e3,e4,e5] at b c ⊢; /-> b : 0 ≤ Qd p 0 (C 1) + Ad p (C 1) + RF p 1 (C 1);  c : 0 ≤ Qd p 0 (S 1) + Ad p (S 1) + RF p 1 (S 1)  ⊢ -(2 * (RF p 1 (C 1) + RF p 1 (S 1))) ≤ Qd p 0 (C 0) + (Qd p 0 (C 1) + Qd p 0 (S 1) + (Ad p (C 1) + Ad p (S 1)) + (Qd p 0 (C 1) + Qd p 0 (S 1) + (Ad p (C 1) + Ad p (S 1)))) + RF p 0 (C 0) -/ linarith
  --> n : ℤ;  hn : n ∉ {0, 1, -1}  ⊢ 0 ≤ Qd p 0 (C n) + Qd p 0 (S n) + ↑n ^ 2 * (Ad p (C n) + Ad p (S n))
  · have : (4:ℝ)≤n^2 := by
      simp at hn; norm_cast; /-> hn : ¬n = 0 ∧ ¬n = 1 ∧ ¬n = -1  ⊢ 4 ≤ n ^ 2 -/ rcases (by omega : n≤ -2 ∨ 2≤n) with h|h <;> nlinarith
    have a := h 2 (by omega) (C n); have b := h 2 (by omega) (S n)
    --> a : 0 ≤ Qd p 2 (C n) + RF p 2 (C n);  b : 0 ≤ Qd p 2 (S n) + RF p 2 (S n)
    rw [Qde] at a b; simp [RF,h2] at a b
    --> a : 0 ≤ Qd p 0 (C n) + 2 ^ 2 * Ad p (C n);  b : 0 ≤ Qd p 0 (S n) + 2 ^ 2 * Ad p (S n)
    nlinarith [a0 (C n),a0 (S n)]
end
noncomputable section
open MeasureTheory Real Finset Numerics
def cyl (t : ℝ) (q : ℝ × ℝ) : Space := (q.1*cos t)•EuclideanSpace.single 0 1+(q.1*sin t)•EuclideanSpace.single 1 1+q.2•EuclideanSpace.single 2 1
@[fun_prop] lemma cylc {X : Type} [TopologicalSpace X] {f : X → ℝ} {g : X → ℝ × ℝ} (h : Continuous f) (k : Continuous g) : Continuous fun x => cyl (f x) (g x) := by unfold cyl; /-> ⊢ Continuous fun x => ((g x).1 * cos (f x)) • EuclideanSpace.single 0 1 + ((g x).1 * sin (f x)) • EuclideanSpace.single 1 1 + (g x).2 • EuclideanSpace.single 2 1 -/ fun_prop
abbrev HP : Set (ℝ × ℝ) := Set.Ioi 0 ×ˢ Set.univ
lemma HPm : MeasurableSet HP := measurableSet_Ioi.prod .univ
abbrev nu : Measure (ℝ × ℝ × ℝ) := (volume.restrict (Set.Ioo (-π) π)).prod (volume.restrict HP)
lemma cylm : Measurable fun x : ℝ × ℝ × ℝ => cyl x.1 x.2 := Continuous.measurable (by fun_prop)
lemma cylM : (nu.withDensity fun x => .ofReal x.2.1).map (fun x => cyl x.1 x.2)=volume := by
  refine Measure.ext_of_lintegral _ fun f m => ?_
  --> f : Space → ENNReal;  m : Measurable f  ⊢ ∫⁻ (a : Space), f a ∂… = ∫⁻ (a : Space), f a ∂volume
  have m1 : Measurable fun x : ℝ × ℝ × ℝ => f (cyl x.1 x.2) := m.comp cylm
  rw [lintegral_map m cylm,lintegral_withDensity_eq_lintegral_mul _ (by fun_prop) m1]
  --> ⊢ ∫⁻ (a : ℝ × ℝ × ℝ), ((fun x => ENNReal.ofReal x.2.1) * fun x => f (cyl x.1 x.2)) a ∂nu = ∫⁻ (a : Space), f a ∂volume
  have M := (PiLp.volume_preserving_toLp (Fin 3)).comp (((volume_preserving_piFinSuccAbove (fun _ : Fin 3 => ℝ) 2).symm _).comp ((MeasurePreserving.id volume).prod ((volume_preserving_finTwoArrow ℝ).symm _)))
  --> M : MeasurePreserving (WithLp.toLp 2 ∘ ⇑(MeasurableEquiv.piFinSuccAbove (fun x => ℝ) 2).symm ∘ Prod.map id ⇑MeasurableEquiv.finTwoArrow.symm) (volume.prod volume) volume
  rw [← M.lintegral_comp m]
  --> ⊢ … = ∫⁻ (a : ℝ × ℝ × ℝ), f ((WithLp.toLp 2 ∘ ⇑(MeasurableEquiv.piFinSuccAbove (fun x => ℝ) 2).symm ∘ Prod.map id ⇑MeasurableEquiv.finTwoArrow.symm) a) ∂volume.prod volume
  refine Eq.trans ?_ (lintegral_prod _ (m.comp M.measurable).aemeasurable).symm
  --> ⊢ … = ∫⁻ (x : ℝ) (y : ℝ × ℝ), (f ∘ WithLp.toLp 2 ∘ …) (x, y)
  have N := (measurePreserving_prodAssoc (volume.restrict (Set.Ioo (-π) π)) (volume.restrict (Set.Ioi (0:ℝ))) (volume : Measure ℝ)).comp ((Measure.measurePreserving_swap.prod (.id _)).comp Measure.measurePreserving_swap)
  --> N : MeasurePreserving (⇑MeasurableEquiv.prodAssoc ∘ Prod.map Prod.swap id ∘ Prod.swap) (volume.prod ((volume.restrict (Set.Ioi 0)).prod (volume.restrict (Set.Ioo (-π) π)))) ((volume.restrict (Set.Ioo (-π) π)).prod ((volume.restrict (Set.Ioi 0)).prod volume))
  have e : volume.restrict HP=(volume.restrict (Set.Ioi 0)).prod volume := (Measure.restrict_prod_eq_prod_univ _).symm
  have m2 : Measurable ((fun x : ℝ × ℝ × ℝ => ENNReal.ofReal x.2.1)*fun x => f (cyl x.1 x.2)) := Measurable.mul (by fun_prop) m1
  rw [nu,e,← N.lintegral_comp m2]
  --> ⊢ ∫⁻ (a : ℝ × ℝ × ℝ), … ((⇑MeasurableEquiv.prodAssoc ∘ Prod.map Prod.swap id ∘ Prod.swap) a) ∂volume.prod ((volume.restrict (Set.Ioi 0)).prod (volume.restrict (Set.Ioo (-π) π))) = …
  refine (lintegral_prod _ (m2.comp N.measurable).aemeasurable).trans (lintegral_congr fun z => ?_)
  --> z : ℝ
  --> ⊢ ∫⁻ (y : ℝ × ℝ), (… ∘ ⇑MeasurableEquiv.prodAssoc ∘ Prod.map Prod.swap id ∘ Prod.swap) (z, y) ∂(volume.restrict (Set.Ioi 0)).prod (volume.restrict (Set.Ioo (-π) π)) = ∫⁻ (y : ℝ × ℝ), … (z, y)
  rw [← lintegral_comp_polarCoord_symm,Measure.prod_restrict]
  --> ⊢ ∫⁻ (y : ℝ × ℝ) in Set.Ioi 0 ×ˢ Set.Ioo (-π) π, … ∂volume.prod volume = ∫⁻ (p : ℝ × ℝ) in polarCoord.target, ENNReal.ofReal p.1 • … (z, ↑polarCoord.symm p)
  refine lintegral_congr fun q => ?_
  --> q : ℝ × ℝ  ⊢ … (z, q) = ENNReal.ofReal q.1 • … (z, ↑polarCoord.symm q)
  change ENNReal.ofReal q.1*f (cyl q.2 (q.1,z))=ENNReal.ofReal q.1*f _
  --> ⊢ ENNReal.ofReal q.1 * f (cyl q.2 (q.1, z)) = ENNReal.ofReal q.1 * f ((WithLp.toLp 2 ∘ …) (z, ↑polarCoord.symm q))
  congr 2; ext i; /-> i : Fin 3  ⊢ (cyl q.2 (q.1, z)).ofLp i = ….ofLp i -/ fin_cases i <;> simp [cyl] <;> rfl
lemma polar {F : Space → ℝ} (m : AEStronglyMeasurable F volume) : (Integrable F ↔ Integrable (fun x => x.2.1*F (cyl x.1 x.2)) nu) ∧ ∫ x, F x = ∫ x, x.2.1*F (cyl x.1 x.2) ∂nu := by
  have a : (fun x : ℝ × ℝ × ℝ => (ENNReal.ofReal x.2.1).toReal•F (cyl x.1 x.2)) =ᵐ[nu] fun x => x.2.1*F (cyl x.1 x.2) := by
    rw [nu,Measure.prod_restrict]; /-> ⊢ … =ᵐ[(volume.prod volume).restrict (Set.Ioo (-π) π ×ˢ HP)] fun x => x.2.1 * F (cyl x.1 x.2) -/ exact ae_restrict_of_forall_mem (measurableSet_Ioo.prod HPm) fun x h => by dsimp only; rw [ENNReal.toReal_ofReal (le_of_lt h.2.1)]; /-> x : ℝ × ℝ × ℝ;  h : x ∈ Set.Ioo (-π) π ×ˢ HP  ⊢ x.2.1 • F (cyl x.1 x.2) = x.2.1 * F (cyl x.1 x.2) -/ rfl
  rw [← cylM] at m ⊢; constructor
  --> m : AEStronglyMeasurable F (Measure.map (fun x => cyl x.1 x.2) (nu.withDensity fun x => ENNReal.ofReal x.2.1))
  --> ⊢ Integrable F (Measure.map (fun x => cyl x.1 x.2) (nu.withDensity fun x => ENNReal.ofReal x.2.1)) ↔ …
  · rw [integrable_map_measure m cylm.aemeasurable,integrable_withDensity_iff_integrable_smul' (by fun_prop) (by simp)]; /-> ⊢ Integrable (fun x => (ENNReal.ofReal x.2.1).toReal • (F ∘ fun x => cyl x.1 x.2) x) nu ↔ … -/ exact integrable_congr a
  --> m : AEStronglyMeasurable F (Measure.map (fun x => cyl x.1 x.2) (nu.withDensity fun x => ENNReal.ofReal x.2.1))
  --> ⊢ ∫ (x : Space), F x ∂Measure.map (fun x => cyl x.1 x.2) (nu.withDensity fun x => ENNReal.ofReal x.2.1) = …
  · rw [integral_map cylm.aemeasurable m,integral_withDensity_eq_integral_toReal_smul (by fun_prop) (by simp)]; /-> ⊢ ∫ (x : ℝ × ℝ × ℝ), (ENNReal.ofReal x.2.1).toReal • F (cyl x.1 x.2) ∂nu = … -/ exact integral_congr_ae a
lemma THo (f : ℝ → ℝ) : ∫ t in Set.Ioo (-π) π, f t=2*π*TH.I f := by
  rw [THe,intervalIntegral.integral_of_le (neg_lt_self pi_pos).le,integral_Ioc_eq_integral_Ioo]; /-> ⊢ ∫ (t : ℝ) in Set.Ioo (-π) π, f t = 2 * π * ((2 * π)⁻¹ * ∫ (t : ℝ) in Set.Ioo (-π) π, f t ∂volume) -/ field_simp
structure OK (p : ℕ) : Prop where
  r : ∀ i<nr, rr p i<rr p (i+1) ∧ 0≤rr p i
  z : ∀ j<nz, zz p j<zz p (j+1)
  q : ∀ k<nq, 0≤qq p k ∧ 0<Numerics.sg p k
  c : ∀ i<nr, ∀ j<nz, 0<sw p i j ∧ 0<kr p i j ∧ 0<kz p i j ∧ 0<xr p i j ∧ 0<xz p i j
  f : rr p 0=0 ∧ 0<far p ∧ far p<rr p nr ∧ (∀ k<4, zz p 0+far p<zn k ∧ zn k+far p<zz p nz) ∧ mu p+KK 2000000 0/2+∑ k ∈ range 4, max (ZZ p k) 0/far p<0
def cel (p i j : ℕ) := Set.Ioc (rr p i) (rr p (i+1)) ×ˢ Set.Ioc (zz p j) (zz p (j+1))
lemma celm (p i j) : MeasurableSet (cel p i j) := measurableSet_Ioc.prod measurableSet_Ioc
lemma celi (p i j) {f : ℝ × ℝ → ℝ} (c : Continuous f) : IntegrableOn f (cel p i j) := (c.continuousOn.integrableOn_compact (isCompact_Icc.prod isCompact_Icc)).mono_set (Set.prod_mono Set.Ioc_subset_Icc_self Set.Ioc_subset_Icc_self)
lemma uniq {f : ℕ → ℝ} {n i j x} (h : ∀ i<n, f i<f (i+1)) (a : i<n) (b : j<n) (c : x ∈ Set.Ioc (f i) (f (i+1))) (d : x ∈ Set.Ioc (f j) (f (j+1))) : i=j := by
  have m i j (l : i≤j) : j<n → f i≤f j := by
    induction j,l using Nat.le_induction with
    | base => simp
    | succ j _ ih => exact fun _ => (ih (by omega)).trans (h j (by omega)).le
  rcases lt_trichotomy i j with l|l|l
  · linarith [m (i+1) j l b,c.2,d.1]
  · exact l
  · linarith [m (j+1) i l a,c.1,d.2]
lemma exi {f : ℕ → ℝ} {n x} (a : f 0<x) (b : x≤f n) : ∃ i<n, x ∈ Set.Ioc (f i) (f (i+1)) := by
  induction n with
  | zero => linarith
  | succ n ih => by_cases h : x≤f n; grind; exact ⟨n,by omega,not_le.1 h,b⟩
def rz (x : Space) : ℝ × ℝ := (√(x 0^2+x 1^2),x 2)
lemma cy2 (t q) : cyl t q 0^2+cyl t q 1^2=q.1^2 := by simp [cyl,mul_pow,← mul_add]
lemma rzc (t) {q : ℝ × ℝ} (h : 0<q.1) : rz (cyl t q)=q := by rw [rz,cy2,sqrt_sq h.le]; /-> ⊢ (q.1, (cyl t q).ofLp 2) = q -/ simp [cyl]
lemma cyn (t q z) : ‖cyl t q-ax z‖^2=q.1^2+(q.2-z)^2 := by rw [nax,cy2]; simp [cyl]
def sR (p i : ℕ) := if h : rr p i<rr p (i+1) ∧ 0≤rr p i then SR h.2 h.1 else TH
def sZ (p j : ℕ) := if h : zz p j<zz p (j+1) then SZ h else TH
def av (p i j) (f : ℝ × ℝ → ℝ) := (sR p i).I fun r => (sZ p j).I fun z => f (r,z)
def ind (p i j : ℕ) (x : Space) : ℝ := (cel p i j).indicator 1 (rz x)
section
variable {p i j : ℕ} (o : OK p) (hi' : i<nr) (hj : j<nz)
include o hi' hj
lemma cels : cel p i j ⊆ HP := fun _ h => ⟨(o.r i hi').2.trans_lt h.1.1,trivial⟩
lemma vol0 : 0<vol p i j := by
  obtain ⟨a,b⟩ := o.r i hi'; /-> a : rr p i < rr p (i + 1);  b : 0 ≤ rr p i -/ exact mul_pos (by nlinarith) (sub_pos.2 (o.z j hj))
lemma pick {q} (h : q ∈ cel p i j) (f : ℕ → ℕ → ℝ) (z : ∀ a b, q ∉ cel p a b → f a b=0) : ∑ b ∈ range nz, ∑ a ∈ range nr, f a b=f i j := by
  rw [sum_eq_single_of_mem j (mem_range.2 hj),sum_eq_single_of_mem i (mem_range.2 hi')]
  --> ⊢ ∀ b ∈ range nr, b ≠ i → f b j = 0
  · exact fun a ha n => z _ _ fun k => n (uniq (fun i h => (o.r i h).1) (mem_range.1 ha) hi' k.1 h.1)
  --> ⊢ ∀ b ∈ range nz, b ≠ j → ∑ a ∈ range nr, f a b = 0
  · exact fun b hb n => sum_eq_zero fun a _ => z _ _ fun k => n (uniq o.z (mem_range.1 hb) hj k.2 h.2)
lemma ave {f : ℝ × ℝ → ℝ} (c : Continuous f) : ∫ q in cel p i j, q.1*f q=vol p i j*av p i j f := by
  obtain ⟨a,b⟩ := o.r i hi'; have z := o.z j hj
  --> a : rr p i < rr p (i + 1);  b : 0 ≤ rr p i;  z : zz p j < zz p (j + 1)
  refine (setIntegral_prod _ (celi p i j (by fun_prop))).trans ?_
  --> ⊢ ∫ (x : ℝ) in Set.Ioc (rr p i) (rr p (i + 1)), ∫ (y : ℝ) in Set.Ioc (zz p j) (zz p (j + 1)), (x, y).1 * f (x, y) = vol p i j * av p i j f
  simp only [av,sR,sZ,dif_pos (o.r i hi'),dif_pos z,Sg.I,SR,SZ,intervalIntegral.integral_of_le a.le,intervalIntegral.integral_of_le z.le,← integral_const_mul,vol]
  --> ⊢ ∫ (x : ℝ) in Set.Ioc (rr p i) (rr p (i + 1)), ∫ (y : ℝ) in Set.Ioc (zz p j) (zz p (j + 1)), x * f (x, y) = ∫ (a : ℝ) in Set.Ioc (rr p i) (rr p (i + 1)), ∫ (a_1 : ℝ) in Set.Ioc (zz p j) (zz p (j + 1)), (rr p (i + 1) ^ 2 - rr p i ^ 2) / 2 * (zz p (j + 1) - zz p j) * (2 * a / ((rr p (i + 1) - rr p i) * (rr p i + rr p (i + 1))) * (1 / (zz p (j + 1) - zz p j) * f (a, a_1))) ∂volume ∂volume
  have := sub_pos.2 a; have := sub_pos.2 z; have := b.trans_lt a
  --> this✝¹ : 0 < rr p (i + 1) - rr p i;  this✝ : 0 < zz p (j + 1) - zz p j;  this : 0 < rr p (i + 1)
  congr! 4; field_simp; /-> x✝¹ x✝ : ℝ  ⊢ x✝¹ * f (x✝¹, x✝) * (rr p (i + 1) - rr p i) * (rr p i + rr p (i + 1)) = x✝¹ * f (x✝¹, x✝) * (rr p (i + 1) ^ 2 - rr p i ^ 2) -/ ring
lemma indI {F : Space → ℝ} (m : Measurable F) (U : ℝ → ℝ × ℝ → ℝ) (c : Continuous fun x : ℝ × ℝ × ℝ => U x.1 x.2) (e : ∀ t q, 0<q.1 → F (cyl t q)=U t q) : HI (fun x => ind p i j x*F x) (2*π*(vol p i j*TH.I fun t => av p i j (U t))) := by
  have P := polar (F:=fun x => ind p i j x*F x) (((measurable_one.indicator (celm p i j)).comp (f:=rz) (by unfold rz; fun_prop)).mul m).aestronglyMeasurable
  --> P : (Integrable (fun x => ind p i j x * F x) volume ↔ Integrable (fun x => x.2.1 * (ind p i j (cyl x.1 x.2) * F (cyl x.1 x.2))) nu) ∧ ∫ (x : Space), ind p i j x * F x = ∫ (x : ℝ × ℝ × ℝ), x.2.1 * (ind p i j (cyl x.1 x.2) * F (cyl x.1 x.2)) ∂nu
  have a : (fun x => x.2.1*(ind p i j (cyl x.1 x.2)*F (cyl x.1 x.2))) =ᵐ[nu] (Set.univ ×ˢ cel p i j).indicator fun x : ℝ × ℝ × ℝ => x.2.1*U x.1 x.2 := by
    rw [nu,Measure.prod_restrict]; refine ae_restrict_of_forall_mem (measurableSet_Ioo.prod HPm) fun x h => ?_
    --> x : ℝ × ℝ × ℝ;  h : x ∈ Set.Ioo (-π) π ×ˢ HP
    --> ⊢ … x = (Set.univ ×ˢ cel p i j).indicator (fun x => x.2.1 * U x.1 x.2) x
    by_cases k : x.2 ∈ cel p i j <;> simp [ind,rzc _ h.2.1,e _ _ h.2.1,k]
  have M := (MeasurableSet.univ : MeasurableSet (Set.univ : Set ℝ)).prod (celm p i j)
  --> M : MeasurableSet (Set.univ ×ˢ cel p i j)
  have R : nu.restrict (Set.univ ×ˢ cel p i j)=(volume.restrict (Set.Ioo (-π) π)).prod (volume.restrict (cel p i j)) := by
    rw [nu,← Measure.prod_restrict,Measure.restrict_univ,Measure.restrict_restrict_of_subset (cels o hi' hj)]
  have I : Integrable (fun x : ℝ × ℝ × ℝ => x.2.1*U x.1 x.2) ((volume.restrict (Set.Ioo (-π) π)).prod (volume.restrict (cel p i j))) := by
    rw [Measure.prod_restrict]; /-> ⊢ Integrable (fun x => x.2.1 * U x.1 x.2) ((volume.prod volume).restrict (Set.Ioo (-π) π ×ˢ cel p i j)) -/ exact ((continuous_snd.fst.mul c).continuousOn.integrableOn_compact (isCompact_Icc.prod (isCompact_Icc.prod isCompact_Icc))).mono_set (Set.prod_mono Set.Ioo_subset_Icc_self (Set.prod_mono Set.Ioc_subset_Icc_self Set.Ioc_subset_Icc_self))
  rw [HI,P.1,P.2,integrable_congr a,integral_congr_ae a,integrable_indicator_iff M,integral_indicator M,IntegrableOn,R,integral_prod _ I,← Sg.mul,← THo]
  --> ⊢ Integrable (fun x => x.2.1 * U x.1 x.2) ((volume.restrict (Set.Ioo (-π) π)).prod (volume.restrict (cel p i j))) ∧ ∫ (x : ℝ) in Set.Ioo (-π) π, ∫ (y : ℝ × ℝ) in cel p i j, (x, y).2.1 * U (x, y).1 (x, y).2 = ∫ (t : ℝ) in Set.Ioo (-π) π, vol p i j * av p i j (U t)
  exact ⟨I,integral_congr_ae (.of_forall fun t => ave o hi' hj (c.comp (Continuous.prodMk_right t)))⟩
def eR (p j) (u : ℝ × ℝ → ℝ) (i) := (sZ p j).I fun z => u (rr p i,z)
def eZ (p i) (u : ℝ × ℝ → ℝ) (j) := (sR p i).I fun r => u (r,zz p j)
def cE (p i j) (u : ℝ × ℝ → ℝ) := dg p 0 i j*av p i j u^2+(gL p i j*(eR p j u i-av p i j u)^2+gR p i j*(eR p j u (i+1)-av p i j u)^2)+(gZ p i j*(eZ p i u j-av p i j u)^2+gZ p i j*(eZ p i u (j+1)-av p i j u)^2)
lemma cellB (u ur uz : ℝ × ℝ → ℝ) (cu : Continuous u) (c1 : Continuous ur) (c2 : Continuous uz) (d1 : ∀ z r, HasDerivAt (fun r => u (r,z)) (ur (r,z)) r) (d2 : ∀ r z, HasDerivAt (fun z => u (r,z)) (uz (r,z)) z) : cE p i j u ≤ ∫ q in cel p i j, q.1*(1/2*ur q^2+1/2*uz q^2+cA p i j*u q^2)+(cB p i j*q.1^3-cS p i j)*u q^2+q.1*((cB p i j*q.2^2+cC p i j*q.2)*u q^2) := by
  obtain ⟨a,b⟩ := o.r i hi'; have z := o.z j hj
  --> a : rr p i < rr p (i + 1);  b : 0 ≤ rr p i;  z : zz p j < zz p (j + 1)
  obtain ⟨_,k1,k2,x1,x2⟩ := o.c i hi' j hj
  --> left✝ : 0 < sw p i j;  k1 : 0 < kr p i j;  k2 : 0 < kz p i j;  x1 : 0 < xr p i j;  x2 : 0 < xz p i j
  have := sub_pos.2 a; have := sub_pos.2 z; have := b.trans_lt a
  --> this✝¹ : 0 < rr p (i + 1) - rr p i;  this✝ : 0 < zz p (j + 1) - zz p j;  this : 0 < rr p (i + 1)
  have H := cell2 _ _ (rpo b a) (zpo z) (red b a) (zed z) (rfl' b a (cB p i j) (cS p i j) (P:=Pr p i j) k1 rfl) (zfl z (cB p i j) (cC p i j) (P:=Pz p i j) k2 rfl) u ur uz cu c1 c2 d1 d2 (cA p i j) (vv p i j) (xr p i j) (xz p i j) rfl rfl rfl x1 x2 (by positivity) (by positivity) (by positivity) (by fun_prop) (by fun_prop) _ rfl
  have s1 : sR p i=SR b a := dif_pos ⟨a,b⟩
  have s2 : sZ p j=SZ z := dif_pos z
  refine le_trans (le_of_eq ?_) ((mul_le_mul_of_nonneg_left H (vol0 o hi' hj).le).trans_eq ?_) <;> clear H
  · simp only [cE,dg,av,eR,eZ,s1,s2,gL,gR,gZ]; sg; push_cast; ring
  rw [integral_add (celi _ _ _ (by fun_prop)) (celi _ _ _ (by fun_prop)),integral_add (celi _ _ _ (by fun_prop)) (celi _ _ _ (by fun_prop)),ave o hi' hj (by fun_prop),ave o hi' hj (by fun_prop),mul_add (vol p i j),mul_add (vol p i j)]
  simp only [av,s1,s2]; congr 2
  --> ⊢ (vol p i j * (SZ z).I fun z => ∫ (r : ℝ) in (SR b a).a..(SR b a).b, 2 * (cB p i j * r ^ 3 - cS p i j) / ((rr p (i + 1) - rr p i) * (rr p i + rr p (i + 1))) * u (r, z) ^ 2) = ∫ (a : ℝ × ℝ) in cel p i j, (cB p i j * a.1 ^ 3 - cS p i j) * u a ^ 2
  · symm; refine (setIntegral_prod _ (celi p i j (by fun_prop))).trans ?_
    --> ⊢ ∫ (x : ℝ) in Set.Ioc (rr p i) (rr p (i + 1)), ∫ (y : ℝ) in Set.Ioc (zz p j) (zz p (j + 1)), (cB p i j * (x, y).1 ^ 3 - cS p i j) * u (x, y) ^ 2 = vol p i j * …
    rw [integral_integral_swap (by rw [Measure.prod_restrict]; /-> ⊢ Integrable (Function.uncurry fun x y => …) ((volume.prod volume).restrict (Set.Ioc (rr p i) (rr p (i + 1)) ×ˢ Set.Ioc (zz p j) (zz p (j + 1)))) -/ exact celi p i j (by unfold Function.uncurry; /-> ⊢ Continuous fun a => (fun x y => (cB p i j * (x, y).1 ^ 3 - cS p i j) * u (x, y) ^ 2) a.1 a.2 -/ fun_prop))]
    --> ⊢ ∫ (y : ℝ) in Set.Ioc (zz p j) (zz p (j + 1)), ∫ (x : ℝ) in Set.Ioc (rr p i) (rr p (i + 1)), … = …
    simp only [Sg.I,SR,SZ,intervalIntegral.integral_of_le a.le,intervalIntegral.integral_of_le z.le,← integral_const_mul,vol]
    --> ⊢ ∫ (y : ℝ) in Set.Ioc (zz p j) (zz p (j + 1)), ∫ (x : ℝ) in Set.Ioc (rr p i) (rr p (i + 1)), (cB p i j * x ^ 3 - cS p i j) * u (x, y) ^ 2 = ∫ (a : ℝ) in Set.Ioc (zz p j) (zz p (j + 1)), ∫ (a_1 : ℝ) in Set.Ioc (rr p i) (rr p (i + 1)), (rr p (i + 1) ^ 2 - rr p i ^ 2) / 2 * (zz p (j + 1) - zz p j) * (1 / (zz p (j + 1) - zz p j) * (2 * (cB p i j * a_1 ^ 3 - cS p i j) / … * u (a_1, a) ^ 2)) ∂volume ∂volume
    congr! 4; field_simp; /-> x✝¹ x✝ : ℝ  ⊢ (cB p i j * x✝ ^ 3 - cS p i j) * u (x✝, x✝¹) ^ 2 * (rr p (i + 1) - rr p i) * (rr p i + rr p (i + 1)) = (cB p i j * x✝ ^ 3 - cS p i j) * u (x✝, x✝¹) ^ 2 * (rr p (i + 1) ^ 2 - rr p i ^ 2) -/ ring
  --> ⊢ ((SR b a).I fun r => ∫ (z : ℝ) in (SZ z).a..(SZ z).b, (cB p i j * z ^ 2 + cC p i j * z) / (zz p (j + 1) - zz p j) * u (r, z) ^ 2) = (SR b a).I fun r => (SZ z).I fun z => (cB p i j * z ^ 2 + cC p i j * z) * u (r, z) ^ 2
  · congr 1; ext r; simp only [Sg.I,SZ]; congr 1; ext; /-> r x✝ : ℝ  ⊢ (cB p i j * x✝ ^ 2 + cC p i j * x✝) / (zz p (j + 1) - zz p j) * u (r, x✝) ^ 2 = 1 / (zz p (j + 1) - zz p j) * ((cB p i j * x✝ ^ 2 + cC p i j * x✝) * u (r, x✝) ^ 2) -/ ring
end
lemma serl {x y : ℝ} (a b e : ℝ) (h : 0<x) (k : 0≤y) : ser x y*(a-b)^2≤x*(e-a)^2+y*(e-b)^2 := by
  unfold ser; field_simp; /-> ⊢ x * y * (a - b) ^ 2 ≤ (x + y) * (x * (e - a) ^ 2 + y * (e - b) ^ 2) -/ nlinarith [sq_nonneg (x*(e-a)+y*(e-b))]
lemma chain (n) (L R m e : ℕ → ℝ) (h : ∀ i<n, 0≤L i ∧ 0<R i) : ∑ i ∈ range (n-1), ser (R i) (L (i+1))*(m i-m (i+1))^2 ≤ ∑ i ∈ range n, (L i*(e i-m i)^2+R i*(e (i+1)-m i)^2) := by
  rcases n with _|n; /-> h : ∀ i < 0, 0 ≤ L i ∧ 0 < R i  ⊢ ∑ i ∈ range (0 - 1), … ≤ ∑ i ∈ range 0, … -/ simp
  --> h : ∀ i < n + 1, 0 ≤ L i ∧ 0 < R i  ⊢ ∑ i ∈ range (n + 1 - 1), … ≤ ∑ i ∈ range (n + 1), …
  have := sum_le_sum (s:=range n) fun i hi => serl (m i) (m (i+1)) (e (i+1)) (h i (by grind)).2 (h (i+1) (by grind)).1
  --> this : ∑ i ∈ range n, ser (R i) (L (i + 1)) * (m i - m (i + 1)) ^ 2 ≤ ∑ i ∈ range n, (R i * (e (i + 1) - m i) ^ 2 + L (i + 1) * (e (i + 1) - m (i + 1)) ^ 2)
  rw [sum_add_distrib] at this ⊢; rw [sum_range_succ',sum_range_succ,Nat.add_sub_cancel]
  --> this : … ≤ ∑ x ∈ range n, R x * (e (x + 1) - m x) ^ 2 + ∑ x ∈ range n, L (x + 1) * (e (x + 1) - m (x + 1)) ^ 2
  --> ⊢ ∑ i ∈ range n, … ≤ ∑ k ∈ range n, L (k + 1) * (e (k + 1) - m (k + 1)) ^ 2 + L 0 * (e 0 - m 0) ^ 2 + (∑ x ∈ range n, R x * (e (x + 1) - m x) ^ 2 + R n * (e (n + 1) - m n) ^ 2)
  linear_combination this+(e 0-m 0)^2*(h 0 (by omega)).1+(e (n+1)-m n)^2*(h n (by omega)).2.le
lemma asm {p} (o : OK p) (u) : Qd p 0 (fun i j => av p i j u)≤∑ j ∈ range nz, ∑ i ∈ range nr, cE p i j u := by
  have A := sum_le_sum (s:=range nz) fun j hj => chain nr (gL p · j) (gR p · j) (av p · j u) (eR p j u) fun i h => by
    --> j : ℕ;  hj : j ∈ range nz;  i : ℕ;  h : i < nr  ⊢ 0 ≤ gL p i j ∧ 0 < gR p i j
    rw [mem_range] at hj; obtain ⟨a,b⟩ := o.r i h; have := sub_pos.2 a; have := b.trans_lt a; have := vol0 o h hj; have := (o.c i h j hj).2.2.2.1
    --> hj : j < nz;  a : rr p i < rr p (i + 1);  b : 0 ≤ rr p i;  this✝² : 0 < rr p (i + 1) - rr p i
    --> this✝¹ : 0 < rr p (i + 1);  this✝ : 0 < vol p i j;  this : 0 < xr p i j
    simp only [gL,gR]; /-> ⊢ 0 ≤ vol p i j * xr p i j * (6 * rr p i / ((rr p (i + 1) - rr p i) ^ 2 * (2 * rr p i + rr p (i + 1)))) ∧ 0 < vol p i j * xr p i j * (6 * rr p (i + 1) / ((rr p (i + 1) - rr p i) ^ 2 * (2 * rr p (i + 1) + rr p i))) -/ constructor <;> positivity
  --> A : ∑ i ∈ range nz, ∑ i_1 ∈ range (nr - 1), ser (gR p i_1 i) (gL p (i_1 + 1) i) * (av p i_1 i u - av p (i_1 + 1) i u) ^ 2 ≤ ∑ i ∈ range nz, ∑ i_1 ∈ range nr, (gL p i_1 i * (eR p i u i_1 - av p i_1 i u) ^ 2 + gR p i_1 i * (eR p i u (i_1 + 1) - av p i_1 i u) ^ 2)
  have B := sum_le_sum (s:=range nr) fun i h => chain nz (gZ p i) (gZ p i) (av p i · u) (eZ p i u) fun j hj => by
    --> i : ℕ;  h : i ∈ range nr;  j : ℕ;  hj : j < nz  ⊢ 0 ≤ gZ p i j ∧ 0 < gZ p i j
    rw [mem_range] at h; have := sub_pos.2 (o.z j hj); have := vol0 o h hj; have := (o.c i h j hj).2.2.2.2
    --> h : i < nr;  this✝¹ : 0 < zz p (j + 1) - zz p j;  this✝ : 0 < vol p i j;  this : 0 < xz p i j
    simp only [gZ]; /-> ⊢ 0 ≤ vol p i j * xz p i j * (2 / (zz p (j + 1) - zz p j) ^ 2) ∧ 0 < vol p i j * xz p i j * (2 / (zz p (j + 1) - zz p j) ^ 2) -/ constructor <;> positivity
  --> B : ∑ i ∈ range nr, ∑ i_1 ∈ range (nz - 1), ser (gZ p i i_1) (gZ p i (i_1 + 1)) * (av p i i_1 u - av p i (i_1 + 1) u) ^ 2 ≤ ∑ i ∈ range nr, ∑ i_1 ∈ range nz, (gZ p i i_1 * (eZ p i u i_1 - av p i i_1 u) ^ 2 + gZ p i i_1 * (eZ p i u (i_1 + 1) - av p i i_1 u) ^ 2)
  simp only [← slt (Nat.sub_le nz 1),Nat.lt_sub_iff_add_lt,sum_comm (s:=range nr) (t:=range nz)] at B
  --> B : (∑ y ∈ range nz, ∑ x ∈ range nr, if y + 1 < nz then ser (gZ p x y) (gZ p x (y + 1)) * (av p x y u - av p x (y + 1) u) ^ 2 else 0) ≤ ∑ y ∈ range nz, ∑ x ∈ range nr, (gZ p x y * (eZ p x u y - av p x y u) ^ 2 + gZ p x y * (eZ p x u (y + 1) - av p x y u) ^ 2)
  simp only [Qd,cE,cr,cz,ite_mul,zero_mul,sum_add_distrib] at A B ⊢; /-> A : … ≤ ∑ x ∈ range nz, ∑ x_1 ∈ range nr, gL p x_1 x * (eR p x u x_1 - av p x_1 x u) ^ 2 + ∑ x ∈ range nz, ∑ x_1 ∈ range nr, gR p x_1 x * (eR p x u (x_1 + 1) - av p x_1 x u) ^ 2;  B : … ≤ ∑ x ∈ range nz, ∑ x_1 ∈ range nr, gZ p x_1 x * (eZ p x_1 u x - av p x_1 x u) ^ 2 + ∑ x ∈ range nz, ∑ x_1 ∈ range nr, gZ p x_1 x * (eZ p x_1 u (x + 1) - av p x_1 x u) ^ 2  ⊢ (long) -/ linarith
def ph (p : ℕ) (s : ℝ) (x : Space) := ∑ k ∈ range nq, qq p k*KK (s+Numerics.sg p k) (‖x-ax (zq p k)‖^2)-KK (s+s) 0/2
def WS (p : ℕ) : Finset ℝ := insert 1000000 ((range nr ×ˢ range nz).image fun c => sw p c.1 c.2)
def PH (p : ℕ) (x : Space) := (WS p).sup' (insert_nonempty ..) fun s => ph p s x
@[fun_prop] lemma PHc (p) : Continuous (PH p) := Continuous.finset_sup'_apply _ fun s _ => by unfold ph; /-> ⊢ Continuous fun x => ∑ k ∈ range nq, qq p k * KK (s + sg p k) (‖x - ax (zq p k)‖ ^ 2) - KK (s + s) 0 / 2 -/ fun_prop
lemma nucB {p i j q} (o : OK p) (hi' : i<nr) (h : q ∈ cel p i j) (k) {d : ℝ} (d0 : 0≤d) (e : d^2=q.1^2+(q.2-zn k)^2) : nA p i j k+nB p i j k*d^2-nS p i j k/q.1+ZZ p k*(1/d)≤0 := by
  obtain ⟨a,b⟩ := o.r i hi'; obtain ⟨⟨h1,h2⟩,h3,h4⟩ := h
  --> a : rr p i < rr p (i + 1);  b : 0 ≤ rr p i;  h1 : rr p i < q.1;  h2 : q.1 ≤ rr p (i + 1)
  --> h3 : zz p j < q.2;  h4 : q.2 ≤ zz p (j + 1)
  have r0 := b.trans_lt h1; have b0 := b.trans_lt a
  --> r0 : 0 < q.1;  b0 : 0 < rr p (i + 1)
  have rd : q.1≤d := le_of_sq_le_sq (by nlinarith [sq_nonneg (q.2-zn k)]) d0
  have dp := r0.trans_le rd
  --> dp : 0 < d
  simp only [nA,nB,nS]; split_ifs with z l
  --> z : ZZ p k < 0
  --> ⊢ -ZZ p k * 3 / 2 / √(dm p i j (zn k)) + ZZ p k / 2 / √(dm p i j (zn k)) ^ 3 * d ^ 2 - 0 / q.1 + ZZ p k * (1 / d) ≤ 0
  · have t0 : 0<√(dm p i j (zn k)) := by unfold dm r2; /-> ⊢ 0 < √((rr p i ^ 2 + rr p (i + 1) ^ 2) / 2 + ((zz p j + zz p (j + 1)) / 2 - zn k) ^ 2) -/ positivity
    generalize √(dm p i j (zn k))=t at *
    --> t : ℝ;  t0 : 0 < t
    --> ⊢ -ZZ p k * 3 / 2 / t + ZZ p k / 2 / t ^ 3 * d ^ 2 - 0 / q.1 + ZZ p k * (1 / d) ≤ 0
    linear_combination (norm := skip) (d-t)^2*(d+2*t)/(2*t^3*d)*z.le
    --> ⊢ … + (d - t) ^ 2 * (d + 2 * t) / (2 * t ^ 3 * d) * 0 - (0 + (d - t) ^ 2 * (d + 2 * t) / (2 * t ^ 3 * d) * ZZ p k) ≤ 0
    apply le_of_eq; field_simp; /-> ⊢ d * (ZZ p k * (-(3 * t ^ 2) + d ^ 2) * q.1 - 2 * t ^ 3 * 0) + ZZ p k * 2 * t ^ 3 * q.1 + 0 * q.1 * (d - t) ^ 2 * (d + 2 * t) - q.1 * (2 * t ^ 3 * d * 0 + ZZ p k * (d - t) ^ 2 * (d + 2 * t)) = 2 * t ^ 3 * d * 0 * q.1 -/ ring
  --> z : ¬ZZ p k < 0;  l : l2 p i j k < 1e-12  ⊢ 0 + 0 * d ^ 2 - ZZ p k / q.1 + ZZ p k * (1 / d) ≤ 0
  · have := div_le_div_of_nonneg_left (not_lt.1 z) r0 rd; /-> this : ZZ p k / d ≤ ZZ p k / q.1 -/ linear_combination this
  --> z : ¬ZZ p k < 0;  l : ¬l2 p i j k < 1e-12
  --> ⊢ -ZZ p k * (lo p i j k * lo p i j k + lo p i j k * hi p i j k + hi p i j k * hi p i j k) / (lo p i j k * hi p i j k * (lo p i j k + hi p i j k)) + ZZ p k / (lo p i j k * hi p i j k * (lo p i j k + hi p i j k)) * d ^ 2 - 0 / q.1 + ZZ p k * (1 / d) ≤ 0
  · have l0 : 0<lo p i j k := sqrt_pos.2 (lt_of_lt_of_le (by norm_num) (not_lt.1 l))
    have l1 : lo p i j k≤d := by
      rw [lo,sqrt_le_left d0,e,← sq_abs (q.2-_)]; gcongr
      --> ⊢ max 0 (max (zz p j - zn k) (zn k - zz p (j + 1))) ≤ |q.2 - zn k|
      exact max_le (abs_nonneg _) (max_le (by linarith [le_abs_self (q.2-zn k)]) (by linarith [neg_le_abs (q.2-zn k)]))
    have l2 : d≤hi p i j k := by
      apply le_sqrt_of_sq_le; rw [e,← sq_abs (q.2-_)]; gcongr
      --> ⊢ |q.2 - zn k| ≤ max (zn k - zz p j) (zz p (j + 1) - zn k)
      exact abs_le'.2 ⟨le_max_of_le_right (by linarith),le_max_of_le_left (by linarith)⟩
    have := dp.trans_le l2
    --> this : 0 < hi p i j k
    generalize lo p i j k=L at *; generalize hi p i j k=H at *
    --> L : ℝ;  l0 : 0 < L;  l1 : L ≤ d;  H : ℝ;  l2 : d ≤ H;  this : 0 < H
    --> ⊢ -ZZ p k * (L * L + L * H + H * H) / (L * H * (L + H)) + ZZ p k / (L * H * (L + H)) * d ^ 2 - 0 / q.1 + ZZ p k * (1 / d) ≤ 0
    linear_combination (norm := skip) (d+L+H)/(d*L*H*(L+H))*mul_nonneg (not_lt.1 z) (mul_nonneg (sub_nonneg.2 l1) (sub_nonneg.2 l2))
    --> ⊢ … + (d + L + H) / (d * L * H * (L + H)) * (ZZ p k * ((d - L) * (H - d))) - (0 + (d + L + H) / (d * L * H * (L + H)) * 0) ≤ 0
    apply le_of_eq; field_simp; /-> ⊢ d * (ZZ p k * (-(L * (L + H) + H ^ 2) + d ^ 2) * q.1 - L * H * (L + H) * 0) + ZZ p k * L * H * (L + H) * q.1 + ZZ p k * q.1 * (d + L + H) * (d - L) * (H - d) - 0 * q.1 * (L * H * (L + H) * d + (d + L + H)) = L * H * (L + H) * d * 0 * q.1 -/ ring
def VV (p x) := PH p x-Vn p x-mu p
lemma potB {p i j q} (o : OK p) (hi' : i<nr) (hj : j<nz) (h : q ∈ cel p i j) (t) : cA p i j+cB p i j*(q.1^2+q.2^2)+cC p i j*q.2-cS p i j/q.1≤VV p (cyl t q) := by
  have A : ph p (sw p i j) (cyl t q)≤PH p (cyl t q) := le_sup' (ph p · _) (show sw p i j ∈ WS p by unfold WS; /-> ⊢ sw p i j ∈ insert 1000000 (image (fun c => sw p c.1 c.2) (range nr ×ˢ range nz)) -/ exact mem_insert_of_mem (mem_image.2 ⟨(i,j),mem_product.2 ⟨mem_range.2 hi',mem_range.2 hj⟩,rfl⟩))
  generalize e : q.1^2+q.2^2=D
  --> D : ℝ;  e : q.1 ^ 2 + q.2 ^ 2 = D
  --> ⊢ cA p i j + cB p i j * D + cC p i j * q.2 - cS p i j / q.1 ≤ VV p (cyl t q)
  have B : ∑ k ∈ range 4, (nA p i j k+nB p i j k*zn k^2+nB p i j k*D+ -2*nB p i j k*zn k*q.2-nS p i j k/q.1+ZZ p k*(1/‖cyl t q-ax (zn k)‖))≤0 := sum_nonpos fun k _ => by
    --> k : ℕ;  x✝ : k ∈ range 4
    --> ⊢ nA p i j k + nB p i j k * zn k ^ 2 + nB p i j k * D + -2 * nB p i j k * zn k * q.2 - nS p i j k / q.1 + ZZ p k * (1 / ‖cyl t q - ax (zn k)‖) ≤ 0
    have := nucB o hi' h k (norm_nonneg _) (cyn t q _); rw [cyn] at this; subst e; /-> this : nA p i j k + nB p i j k * (q.1 ^ 2 + (q.2 - zn k) ^ 2) - nS p i j k / q.1 + ZZ p k * (1 / ‖cyl t q - ax (zn k)‖) ≤ 0  ⊢ nA p i j k + nB p i j k * zn k ^ 2 + nB p i j k * (q.1 ^ 2 + q.2 ^ 2) + -2 * nB p i j k * zn k * q.2 - nS p i j k / q.1 + … ≤ 0 -/ linarith
  have C : ∑ k ∈ range nq, (qq p k*(KK (sw p i j+Numerics.sg p k) (dm p i j (zq p k))+tb p i j k*(zq p k^2-dm p i j (zq p k)))+qq p k*tb p i j k*D+ -2*qq p k*tb p i j k*zq p k*q.2)≤∑ k ∈ range nq, qq p k*KK (sw p i j+Numerics.sg p k) (‖cyl t q-ax (zq p k)‖^2) := sum_le_sum fun k hk => by
    --> k : ℕ;  hk : k ∈ range nq
    --> ⊢ qq p k * (KK (sw p i j + sg p k) (dm p i j (zq p k)) + tb p i j k * (zq p k ^ 2 - dm p i j (zq p k))) + qq p k * tb p i j k * D + -2 * qq p k * tb p i j k * zq p k * q.2 ≤ qq p k * KK (sw p i j + sg p k) (‖cyl t q - ax (zq p k)‖ ^ 2)
    have := mul_le_mul_of_nonneg_left (Ktan (sw p i j+Numerics.sg p k) (q.1^2+(q.2-zq p k)^2) (dm p i j (zq p k))) (o.q k (mem_range.1 hk)).1
    --> this : qq p k * (KK (sw p i j + sg p k) (dm p i j (zq p k)) + -(2 / √π / √(sw p i j + sg p k) * bo (dm p i j (zq p k) / (sw p i j + sg p k)) / (sw p i j + sg p k)) * (q.1 ^ 2 + (q.2 - zq p k) ^ 2 - dm p i j (zq p k))) ≤ qq p k * KK (sw p i j + sg p k) (q.1 ^ 2 + (q.2 - zq p k) ^ 2)
    rw [cyn,tb,← e]; linear_combination this
  simp only [VV,Vn,ph,cA,cB,cC,cS,sum_add_distrib,sum_sub_distrib,← sum_mul,← sum_div] at A B C ⊢; linarith
lemma farB {p q} (o : OK p) (r0 : 0<q.1) (h : ∀ i<nr, ∀ j<nz, q ∉ cel p i j) (t) : 0≤VV p (cyl t q) := by
  obtain ⟨f0,f1,f2,f3,f4⟩ := o.f
  --> f0 : rr p 0 = 0;  f1 : 0 < far p;  f2 : far p < rr p nr
  --> f3 : ∀ k < 4, zz p 0 + far p < zn k ∧ zn k + far p < zz p nz
  --> f4 : mu p + KK 2000000 0 / 2 + ∑ k ∈ range 4, max (ZZ p k) 0 / far p < 0
  have A : ph p 1000000 (cyl t q)≤PH p (cyl t q) := le_sup' (ph p · _) (mem_insert_self ..)
  have B := sum_nonneg (s:=range nq) fun k hk => mul_nonneg (o.q k (mem_range.1 hk)).1 (KK0 (add_pos (by norm_num : (0:ℝ)<1000000) (o.q k (mem_range.1 hk)).2) (‖cyl t q-ax (zq p k)‖^2))
  --> B : 0 ≤ ∑ i ∈ range nq, qq p i * KK (1000000 + sg p i) (‖cyl t q - ax (zq p i)‖ ^ 2)
  have C : Vn p (cyl t q)≤∑ k ∈ range 4, max (ZZ p k) 0/far p := sum_le_sum fun k hk => by
    --> k : ℕ;  hk : k ∈ range 4  ⊢ ZZ p k * (1 / ‖cyl t q - ax (zn k)‖) ≤ max (ZZ p k) 0 / far p
    rw [mul_one_div]; refine div_le_div₀ (le_max_right ..) (le_max_left ..) f1 ?_
    --> ⊢ far p ≤ ‖cyl t q - ax (zn k)‖
    by_contra! n
    --> n : ‖cyl t q - ax (zn k)‖ < far p  ⊢ False
    have l := pow_le_pow_left₀ (norm_nonneg _) n.le 2; rw [cyn] at l
    --> l : q.1 ^ 2 + (q.2 - zn k) ^ 2 ≤ far p ^ 2
    have a : q.1≤far p := le_of_sq_le_sq (by linarith [sq_nonneg (q.2-zn k)]) f1.le
    obtain ⟨b,c⟩ := abs_le_of_sq_le_sq' (a:=q.2-zn k) (by linarith [sq_nonneg q.1]) f1.le
    --> b : -far p ≤ q.2 - zn k;  c : q.2 - zn k ≤ far p
    obtain ⟨d,e⟩ := f3 k (mem_range.1 hk)
    --> d : zz p 0 + far p < zn k;  e : zn k + far p < zz p nz
    obtain ⟨i,i1,i2⟩ := exi (f:=rr p) (n:=nr) (x:=q.1) (by linarith) (by linarith)
    --> i : ℕ;  i1 : i < nr;  i2 : q.1 ∈ Set.Ioc (rr p i) (rr p (i + 1))
    obtain ⟨j,j1,j2⟩ := exi (f:=zz p) (n:=nz) (x:=q.2) (by linarith) (by linarith)
    --> j : ℕ;  j1 : j < nz;  j2 : q.2 ∈ Set.Ioc (zz p j) (zz p (j + 1))
    exact h i i1 j j1 ⟨i2,j2⟩
  rw [ph,show (1000000+1000000:ℝ)=2000000 by norm_num] at A; unfold VV; /-> A : ∑ k ∈ range nq, qq p k * KK (1000000 + sg p k) (‖cyl t q - ax (zq p k)‖ ^ 2) - KK 2000000 0 / 2 ≤ PH p (cyl t q)  ⊢ 0 ≤ PH p (cyl t q) - Vn p (cyl t q) - mu p -/ linarith
def MU (p) (u : Space → ℝ) (i j t) := av p i j fun q => u (cyl t q)
lemma oneB {p} (o : OK p) (h : ∀ m<3, ∀ u, 0≤Qd p m u+RF p m u) (h2 : rk p 2=0) {u : Space → ℝ} (c : ContDiff ℝ (⊤:ℕ∞) u) {F : Space → ℝ} (hF : ∀ x, F x=∑ k, pd u k x^2/2+VV p x*u x^2) (I : Integrable F) : -(2*π)*RT p (MU p u)≤∫ x, F x := by
  have cu := c.continuous
  --> cu : Continuous u
  have cp k : Continuous (pd u k) := (c.continuous_fderiv (by simp)).clm_apply continuous_const
  let ur t q := cos t*pd u 0 (cyl t q)+sin t*pd u 1 (cyl t q)
  let ut t q := -sin t*pd u 0 (cyl t q)+cos t*pd u 1 (cyl t q)
  have D {t r z : ℝ → ℝ} {a b e x : ℝ} (ht : HasDerivAt t a x) (hr : HasDerivAt r b x) (hz : HasDerivAt z e x) : HasDerivAt (fun x => u (cyl (t x) (r x,z x))) (a*(r x*ut (t x) (r x,z x))+b*ur (t x) (r x,z x)+e*pd u 2 (cyl (t x) (r x,z x))) x := by
    have : HasDerivAt (fun x => cyl (t x) (r x,z x)) _ x := (((hr.mul ht.cos).smul_const (EuclideanSpace.single 0 1 : Space)).add ((hr.mul ht.sin).smul_const (EuclideanSpace.single 1 1 : Space))).add (hz.smul_const (EuclideanSpace.single 2 1 : Space))
    --> this : HasDerivAt (fun x => cyl (t x) (r x, z x)) ((b * cos (t x) + r x * (-sin (t x) * a)) • EuclideanSpace.single 0 1 + (b * sin (t x) + r x * (cos (t x) * a)) • EuclideanSpace.single 1 1 + e • EuclideanSpace.single 2 1) x
    refine ((c.differentiable (by simp) _).hasFDerivAt.comp_hasDerivAt x this).congr_deriv ?_
    --> ⊢ (fderiv ℝ u (cyl (t x) (r x, z x))) ((b * cos (t x) + r x * (-sin (t x) * a)) • EuclideanSpace.single 0 1 + (b * sin (t x) + r x * (cos (t x) * a)) • EuclideanSpace.single 1 1 + e • EuclideanSpace.single 2 1) = … + e * pd u 2 (cyl (t x) (r x, z x))
    simp only [map_add,map_smul,ur,ut,pd,smul_eq_mul]; ring
  let v i j t := av p i j fun q => q.1*ut t q
  have c1 i j : Continuous (MU p u i j) := by unfold MU av; /-> ⊢ Continuous fun t => (sR p i).I fun r => (sZ p j).I fun z => (fun q => u (cyl t q)) (r, z) -/ fun_prop
  have c2 i j : Continuous (v i j) := by unfold v av ut; /-> ⊢ Continuous fun t => (sR p i).I fun r => (sZ p j).I fun z => (fun q => q.1 * (-sin t * pd u 0 (cyl t q) + cos t * pd u 1 (cyl t q))) (r, z) -/ fun_prop
  have H := four h h2 (fun u => sum_nonneg fun j hj => sum_nonneg fun i hi => by have := vol0 o (mem_range.1 hi) (mem_range.1 hj); unfold r2; positivity) (MU p u) v c1 c2 (fun i j t => by
    --> i j : ℕ;  t : ℝ  ⊢ HasDerivAt (MU p u i j) (v i j t) t
    refine Sg.der _ (f:=fun t r => (sZ p j).I fun z => u (cyl t (r,z))) (g:=fun t r => (sZ p j).I fun z => r*ut t (r,z)) (fun r t => ?_) (by fun_prop) (by unfold ut; fun_prop) t
    --> r : ℝ
    --> ⊢ HasDerivAt (fun x => (sZ p j).I fun z => u (cyl x (r, z))) ((sZ p j).I fun z => r * ut t (r, z)) t
    refine Sg.der _ (f:=fun t z => u (cyl t (r,z))) (g:=fun t z => r*ut t (r,z)) (fun z t => ?_) (by fun_prop) (by unfold ut; fun_prop) t
    --> z : ℝ  ⊢ HasDerivAt (fun x => u (cyl x (r, z))) (r * ut t (r, z)) t
    simpa using D (hasDerivAt_id' t) (hasDerivAt_const t r) (hasDerivAt_const t z)) (by simp [MU,cyl])
  --> H : -RT p (MU p u) ≤ TH.I fun t => (Qd p 0 fun i j => MU p u i j t) + Ad p fun i j => v i j t
  have J := (polar I.1).1.1 I
  --> J : Integrable (fun x => x.2.1 * F (cyl x.1 x.2)) nu
  rw [neg_mul_comm]; refine (mul_le_mul_of_nonneg_left H (by positivity)).trans ?_
  --> ⊢ (2 * π * TH.I fun t => (Qd p 0 fun i j => MU p u i j t) + Ad p fun i j => v i j t) ≤ ∫ (x : Space), F x
  rw [← THo,(polar I.1).2,integral_prod _ J]
  --> ⊢ (∫ (t : ℝ) in Set.Ioo (-π) π, …) ≤ ∫ (x : ℝ) in Set.Ioo (-π) π, ∫ (y : ℝ × ℝ) in HP, (x, y).2.1 * F (cyl (x, y).1 (x, y).2) ∂volume
  refine integral_mono_ae ((Continuous.integrableOn_Icc (by unfold Qd Ad; fun_prop)).mono_set Set.Ioo_subset_Icc_self) J.integral_prod_left (J.prod_right_ae.mono fun t K => ?_)
  --> t : ℝ;  K : Integrable (fun y => (t, y).2.1 * F (cyl (t, y).1 (t, y).2)) (volume.restrict HP)
  --> ⊢ (fun t => …) t ≤ (fun x => …) t
  change IntegrableOn (fun q => q.1*F (cyl t q)) HP volume at K
  dsimp only
  --> ⊢ ((Qd p 0 fun i j => MU p u i j t) + Ad p fun i j => v i j t) ≤ ∫ (y : ℝ × ℝ) in HP, y.1 * F (cyl t y) ∂volume
  trans ∑ j ∈ range nz, ∑ i ∈ range nr, ∫ q in HP, (cel p i j).indicator (fun q => q.1*F (cyl t q)) q
  --> ⊢ … ≤ ∑ j ∈ range nz, ∑ i ∈ range nr, ∫ (q : ℝ × ℝ) in HP, (cel p i j).indicator (fun q => q.1 * F (cyl t q)) q
  · refine (add_le_add (asm o fun q => u (cyl t q)) le_rfl).trans ?_
    --> ⊢ ((∑ j ∈ range nz, ∑ i ∈ range nr, cE p i j fun q => u (cyl t q)) + Ad p fun i j => v i j t) ≤ …
    simp only [Ad,← sum_add_distrib]; refine sum_le_sum fun j hj => sum_le_sum fun i hi => ?_; rw [mem_range] at hi hj
    --> j : ℕ;  hj : j < nz;  i : ℕ;  hi : i < nr
    --> ⊢ (cE p i j fun q => u (cyl t q)) + vol p i j / 2 / r2 p i * v i j t ^ 2 ≤ …
    rw [integral_indicator (celm ..),Measure.restrict_restrict_of_subset (cels o hi hj)]
    --> ⊢ … ≤ ∫ (x : ℝ × ℝ) in cel p i j, x.1 * F (cyl t x) ∂volume
    have A := cellB o hi hj (fun q => u (cyl t q)) (ur t) (fun q => pd u 2 (cyl t q)) (by fun_prop) (by unfold ur; fun_prop) (by fun_prop) (fun z r => by simpa using D (hasDerivAt_const r t) (hasDerivAt_id' r) (hasDerivAt_const r z)) (fun r z => by simpa using D (hasDerivAt_const z t) (hasDerivAt_const z r) (hasDerivAt_id' z))
    --> A : (cE p i j fun q => u (cyl t q)) ≤ ∫ (q : ℝ × ℝ) in cel p i j, q.1 * (1 / 2 * ur t q ^ 2 + 1 / 2 * pd u 2 (cyl t q) ^ 2 + cA p i j * u (cyl t q) ^ 2) + (cB p i j * q.1 ^ 3 - cS p i j) * u (cyl t q) ^ 2 + q.1 * ((cB p i j * q.2 ^ 2 + cC p i j * q.2) * u (cyl t q) ^ 2)
    have B : vol p i j/2/r2 p i*v i j t^2≤∫ q in cel p i j, q.1*(1/2*ut t q^2) := by
      rw [ave o hi hj (by unfold ut; /-> ⊢ Continuous fun q => 1 / 2 * (-sin t * pd u 0 (cyl t q) + cos t * pd u 1 (cyl t q)) ^ 2 -/ fun_prop)]
      --> ⊢ vol p i j / 2 / r2 p i * v i j t ^ 2 ≤ vol p i j * av p i j fun q => 1 / 2 * ut t q ^ 2
      have a := ang (o.r i hi).2 (o.r i hi).1 (sZ p j) (ut t) (by unfold ut; /-> ⊢ Continuous fun q => -sin t * pd u 0 (cyl t q) + cos t * pd u 1 (cyl t q) -/ fun_prop)
      --> a : ((SR ⋯ ⋯).I fun r => (sZ p j).I fun z => r * ut t (r, z)) ^ 2 / ((rr p i ^ 2 + rr p (i + 1) ^ 2) / 2) ≤ (SR ⋯ ⋯).I fun r => (sZ p j).I fun z => ut t (r, z) ^ 2
      have := vol0 o hi hj
      --> this : 0 < vol p i j
      simp only [v,av,sR,dif_pos (o.r i hi),r2,Sg.mul] at a ⊢; /-> a : ((SR ⋯ ⋯).I fun r => r * (sZ p j).I fun x => ut t (r, x)) ^ 2 / … ≤ …  ⊢ vol p i j / 2 / ((rr p i ^ 2 + rr p (i + 1) ^ 2) / 2) * ((SR ⋯ ⋯).I fun r => r * (sZ p j).I fun x => ut t (r, x)) ^ 2 ≤ vol p i j * (1 / 2 * (SR ⋯ ⋯).I fun x => (sZ p j).I fun x_1 => ut t (x, x_1) ^ 2) -/ linear_combination vol p i j/2*a
    refine (add_le_add A B).trans ?_
    --> ⊢ (∫ (q : ℝ × ℝ) in cel p i j, q.1 * (1 / 2 * ur t q ^ 2 + 1 / 2 * pd u 2 (cyl t q) ^ 2 + cA p i j * u (cyl t q) ^ 2) + (cB p i j * q.1 ^ 3 - cS p i j) * u (cyl t q) ^ 2 + q.1 * ((cB p i j * q.2 ^ 2 + cC p i j * q.2) * u (cyl t q) ^ 2)) + ∫ (q : ℝ × ℝ) in cel p i j, q.1 * (1 / 2 * ut t q ^ 2) ≤ …
    rw [← integral_add (celi _ _ _ (by unfold ur; fun_prop)) (celi _ _ _ (by unfold ut; /-> ⊢ Continuous fun q => q.1 * (1 / 2 * (-sin t * pd u 0 (cyl t q) + cos t * pd u 1 (cyl t q)) ^ 2) -/ fun_prop))]
    --> ⊢ ∫ (a : ℝ × ℝ) in cel p i j, a.1 * (1 / 2 * ur t a ^ 2 + 1 / 2 * pd u 2 (cyl t a) ^ 2 + cA p i j * u (cyl t a) ^ 2) + (cB p i j * a.1 ^ 3 - cS p i j) * u (cyl t a) ^ 2 + a.1 * ((cB p i j * a.2 ^ 2 + cC p i j * a.2) * u (cyl t a) ^ 2) + a.1 * (1 / 2 * ut t a ^ 2) ≤ …
    refine setIntegral_mono_on (celi _ _ _ (by unfold ur ut; fun_prop)) (K.mono_set (cels o hi hj)) (celm ..) fun q hq => ?_
    --> q : ℝ × ℝ;  hq : q ∈ cel p i j
    --> ⊢ q.1 * (1 / 2 * ur t q ^ 2 + 1 / 2 * pd u 2 (cyl t q) ^ 2 + cA p i j * u (cyl t q) ^ 2) + (cB p i j * q.1 ^ 3 - cS p i j) * u (cyl t q) ^ 2 + q.1 * ((cB p i j * q.2 ^ 2 + cC p i j * q.2) * u (cyl t q) ^ 2) + q.1 * (1 / 2 * ut t q ^ 2) ≤ q.1 * F (cyl t q)
    have r0 : 0<q.1 := (cels o hi hj hq).1
    have e : ∑ k, pd u k (cyl t q)^2/2=(ur t q^2+ut t q^2+pd u 2 (cyl t q)^2)/2 := by
      simp only [Fin.sum_univ_three,ur,ut]; /-> ⊢ pd u 0 (cyl t q) ^ 2 / 2 + pd u 1 (cyl t q) ^ 2 / 2 + pd u 2 (cyl t q) ^ 2 / 2 = ((cos t * pd u 0 (cyl t q) + sin t * pd u 1 (cyl t q)) ^ 2 + (-sin t * pd u 0 (cyl t q) + cos t * pd u 1 (cyl t q)) ^ 2 + pd u 2 (cyl t q) ^ 2) / 2 -/ linear_combination -(pd u 0 (cyl t q)^2+pd u 1 (cyl t q)^2)/2*sin_sq_add_cos_sq t
    rw [hF,e]; linear_combination (norm := skip) q.1*u (cyl t q)^2*potB o hi hj hq t
    --> ⊢ … + q.1 * u (cyl t q) ^ 2 * VV p (cyl t q) - (q.1 * ((ur t q ^ 2 + ut t q ^ 2 + pd u 2 (cyl t q) ^ 2) / 2 + VV p (cyl t q) * u (cyl t q) ^ 2) + q.1 * u (cyl t q) ^ 2 * (cA p i j + cB p i j * (q.1 ^ 2 + q.2 ^ 2) + cC p i j * q.2 - cS p i j / q.1)) ≤ 0
    apply le_of_eq; field_simp; ring
  --> ⊢ ∑ j ∈ range nz, ∑ i ∈ range nr, ∫ (q : ℝ × ℝ) in HP, (cel p i j).indicator (fun q => q.1 * F (cyl t q)) q ≤ …
  · have L i j := Integrable.indicator K (celm p i j)
    --> L : ∀ (i j : ℕ), Integrable ((cel p i j).indicator fun q => q.1 * F (cyl t q)) (volume.restrict HP)
    simp only [← integral_finset_sum (range nr) fun i _ => L i _]
    --> ⊢ ∑ x ∈ range nz, ∫ (a : ℝ × ℝ) in HP, ∑ i ∈ range nr, (cel p i x).indicator (fun q => q.1 * F (cyl t q)) a ≤ ∫ (q : ℝ × ℝ) in HP, q.1 * F (cyl t q) ∂volume
    rw [← integral_finset_sum _ fun j _ => integrable_finset_sum _ fun i _ => L i j]
    --> ⊢ ∫ (a : ℝ × ℝ) in HP, ∑ i ∈ range nz, ∑ i_1 ∈ range nr, (cel p i_1 i).indicator (fun q => q.1 * F (cyl t q)) a ≤ …
    refine setIntegral_mono_on (integrable_finset_sum _ fun j _ => integrable_finset_sum _ fun i _ => L i j) K HPm fun q hq => ?_
    --> q : ℝ × ℝ;  hq : q ∈ HP
    --> ⊢ ∑ i ∈ range nz, ∑ i_1 ∈ range nr, (cel p i_1 i).indicator (fun q => q.1 * F (cyl t q)) q ≤ q.1 * F (cyl t q)
    by_cases! e : ∀ i<nr, ∀ j<nz, q ∉ cel p i j
    --> e : ∀ i < nr, ∀ j < nz, q ∉ cel p i j
    · rw [sum_eq_zero fun j hj => sum_eq_zero fun i hi => Set.indicator_of_notMem (e i (mem_range.1 hi) j (mem_range.1 hj)) _,hF]
      --> ⊢ 0 ≤ q.1 * (∑ k, pd u k (cyl t q) ^ 2 / 2 + VV p (cyl t q) * u (cyl t q) ^ 2)
      have r0 : 0<q.1 := hq.1; have := farB o r0 e t; /-> this : 0 ≤ VV p (cyl t q) -/ positivity
    --> e : ∃ i < nr, ∃ j < nz, q ∈ cel p i j
    · obtain ⟨i,hi,j,hj,e⟩ := e
      --> i : ℕ;  hi : i < nr;  j : ℕ;  hj : j < nz;  e : q ∈ cel p i j
      rw [pick o hi hj e _ fun a b n => Set.indicator_of_notMem n _,Set.indicator_of_mem e]
lemma testf {p} (o : OK p) (m k) (w : Space → ℝ) (W : ℝ → ℝ) (mw : Measurable w) (cW : Continuous W) (e : ∀ t q, 0<q.1 → w (cyl t q)=W t) : ∃ f : Space → ℝ, HI (fun x => f x^2) (2*π*TH.I (fun t => W t^2)*∑ j ∈ range nz, ∑ i ∈ range nr, FF p m k i j^2/vol p i j) ∧ ∀ u, Continuous u → HI (fun x => f x*u x) (2*π*LF p m k fun i j => TH.I fun t => W t*MU p u i j t) := by
  refine ⟨fun x => ∑ j ∈ range nz, ∑ i ∈ range nr, FF p m k i j/vol p i j*(ind p i j x*w x),?_,fun u cu => ?_⟩
  --> ⊢ HI (fun x => (fun x => ∑ j ∈ range nz, ∑ i ∈ range nr, FF p m k i j / vol p i j * (ind p i j x * w x)) x ^ 2) …
  · refine (HI.sum _ fun j hj => HI.sum _ fun i hi => (indI o (mem_range.1 hi) (mem_range.1 hj) (mw.pow_const 2) (fun t _ => W t^2) (by fun_prop) fun t q h => by rw [e t q h]).mul ((FF p m k i j/vol p i j)^2)).cg (fun x => ?_) ?_
    --> x : Space
    --> ⊢ … = ∑ i ∈ range nz, ∑ i_1 ∈ range nr, (FF p m k i_1 i / vol p i_1 i) ^ 2 * (ind p i_1 i x * w x ^ 2)
    · by_cases! e : ∀ i<nr, ∀ j<nz, rz x ∉ cel p i j
      --> e : ∀ i < nr, ∀ j < nz, rz x ∉ cel p i j
      · simp [sum_range,ind,e]
      --> e : ∃ i < nr, ∃ j < nz, rz x ∈ cel p i j
      obtain ⟨i,hi,j,hj,e⟩ := e
      --> i : ℕ;  hi : i < nr;  j : ℕ;  hj : j < nz;  e : rz x ∈ cel p i j
      dsimp only; rw [pick o hi hj e _ fun a b n => by simp [ind,n],pick o hi hj e _ fun a b n => by simp [ind,n]]; /-> ⊢ (FF p m k i j / vol p i j * (ind p i j x * w x)) ^ 2 = (FF p m k i j / vol p i j) ^ 2 * (ind p i j x * w x ^ 2) -/ simp [ind,e,mul_pow]
    --> ⊢ (2 * π * TH.I fun t => W t ^ 2) * … = ∑ i ∈ range nz, ∑ i_1 ∈ range nr, (FF p m k i_1 i / vol p i_1 i) ^ 2 * (2 * π * (vol p i_1 i * TH.I fun t => av p i_1 i fun x => W t ^ 2))
    · simp only [mul_sum,av,Sg.const]; refine sum_congr rfl fun j hj => sum_congr rfl fun i hi => ?_
      --> j : ℕ;  hj : j ∈ range nz;  i : ℕ;  hi : i ∈ range nr
      --> ⊢ (2 * π * TH.I fun t => W t ^ 2) * (FF p m k i j ^ 2 / vol p i j) = (FF p m k i j / vol p i j) ^ 2 * (2 * π * (vol p i j * TH.I fun t => W t ^ 2))
      have := vol0 o (mem_range.1 hi) (mem_range.1 hj); /-> this : 0 < vol p i j -/ field_simp
  --> u : Space → ℝ;  cu : Continuous u
  --> ⊢ HI (fun x => (fun x => ∑ j ∈ range nz, ∑ i ∈ range nr, FF p m k i j / vol p i j * (ind p i j x * w x)) x * u x) …
  · refine (HI.sum _ fun j hj => HI.sum _ fun i hi => (indI o (mem_range.1 hi) (mem_range.1 hj) (F:=fun x => w x*u x) (by fun_prop) (fun t q => W t*u (cyl t q)) (by fun_prop) fun t q h => by rw [e t q h]).mul (FF p m k i j/vol p i j)).cg (fun x => by simp only [sum_mul,mul_assoc]) ?_
    --> ⊢ … = ∑ i ∈ range nz, ∑ i_1 ∈ range nr, FF p m k i_1 i / vol p i_1 i * (2 * π * (vol p i_1 i * TH.I fun t => av p i_1 i fun q => W t * u (cyl t q)))
    simp only [LF,mul_sum,MU,av,Sg.mul]; refine sum_congr rfl fun j hj => sum_congr rfl fun i hi => ?_
    --> j : ℕ;  hj : j ∈ range nz;  i : ℕ;  hi : i ∈ range nr
    --> ⊢ 2 * π * (FF p m k i j * TH.I fun t => W t * (sR p i).I fun r => (sZ p j).I fun z => u (cyl t (r, z))) = FF p m k i j / vol p i j * (2 * π * (vol p i j * TH.I fun t => W t * (sR p i).I fun x => (sZ p j).I fun x_1 => u (cyl t (x, x_1))))
    have := vol0 o (mem_range.1 hi) (mem_range.1 hj); field_simp
end
noncomputable section
open MeasureTheory Real Finset Numerics
def ins (i : Fin 17) (y : Fin 16 → Space) (a : Space) : Cf := i.insertNth a y
@[simp] lemma inss (i y a) : ins i y a i=a := by simp [ins]
@[simp] lemma insu (i y a b) : Function.update (ins i y a) i b=ins i y b := by simp [ins]
lemma insC (i y) : ContDiff ℝ (⊤:ℕ∞) (ins i y) := by rw [← funext (insu i y 0)]; /-> ⊢ ContDiff ℝ (↑⊤) (Function.update (ins i y 0) i) -/ exact contDiff_update _ _ _
lemma insI (i) {F : Cf → ℝ} {v} : HI F v ↔ HI (fun q : Space × (Fin 16 → Space) => F (ins i q.2 q.1)) v := by
  have M := (volume_preserving_piFinSuccAbove (fun _ : Fin 17 => Space) i).symm _
  --> M : MeasurePreserving (⇑(MeasurableEquiv.piFinSuccAbove (fun x => Space) i).symm) volume volume
  exact and_congr (M.integrable_comp_emb (MeasurableEquiv.measurableEmbedding _)).symm (by rw [← M.integral_comp' F]; /-> ⊢ ∫ (x : Space × (Fin 16 → Space)), F ((MeasurableEquiv.piFinSuccAbove (fun x => Space) i).symm x) ∂volume = v ↔ ∫ (x : Space × (Fin 16 → Space)), (fun q => F (ins i q.2 q.1)) x = v -/ rfl)
lemma HI.sl {F : Cf → ℝ} {v} (h : HI F v) (i) : HI (fun y => ∫ a, F (ins i y a)) v :=
  have k := (insI i).1 h
  ⟨k.1.integral_prod_right,(integral_prod_symm _ k.1).symm.trans k.2⟩
lemma loc {w G c : Cf → ℝ} (h : Integrable fun x => w x*G x) (g : Continuous G) (n : ∀ x, G x≠0) (k : Continuous c) (s : HasCompactSupport c) : Integrable fun x => w x*c x := by
  have C : Continuous fun x => c x*(G x)⁻¹ := k.mul (g.inv₀ n)
  obtain ⟨M,m⟩ := C.bounded_above_of_compact_support s.mul_right
  --> M : ℝ;  m : ∀ (x : Cf), ‖c x * (G x)⁻¹‖ ≤ M
  exact (h.bdd_mul C.aestronglyMeasurable (.of_forall m)).congr (.of_forall fun x => by have := n x; dsimp only; /-> x : Cf;  this : G x ≠ 0  ⊢ c x * (G x)⁻¹ * (w x * G x) = w x * c x -/ field_simp)
section
variable {c : Cf → ℝ} (k : Continuous c) (s : HasCompactSupport c)
include k s
lemma loc0 {f : Space → ℝ} (h : Integrable f) (i) : Integrable fun x : Cf => f (x i)*c x :=
  loc (HI.one (fun _ => ggi one_pos 0) i (.of h)).1 (by unfold gg; fun_prop) (fun x => by unfold gg; positivity) k s
lemma loc1 (d i) : Integrable fun x : Cf => 1/‖x i-d‖*c x := by
  have := (HI.one (fun _ => ggi one_pos 0) i (gnuc one_pos 0 d)).1
  --> this : Integrable (fun x => gg 1 (‖x i - 0‖ ^ 2) * (1 / ‖x i - d‖) * ∏ k ∈ univ.erase i, gg 1 (‖x k - 0‖ ^ 2)) volume
  simp only [mul_comm (gg _ _),mul_assoc] at this
  --> this : Integrable (fun x => 1 / ‖x i - d‖ * ((∏ k ∈ univ.erase i, gg 1 (‖x k - 0‖ ^ 2)) * gg 1 (‖x i - 0‖ ^ 2))) volume
  exact loc this (by unfold gg; fun_prop) (fun x => by unfold gg; positivity) k s
lemma loc2 {i j} (n : j≠i) : Integrable fun x : Cf => 1/‖x i-x j‖*c x := by
  have := (HI.two (fun _ => ggi one_pos 0) n (geri one_pos one_pos 0 0)).1
  --> this : Integrable (fun x => gg 1 (‖(x i, x j).1 - 0‖ ^ 2) * gg 1 (‖(x i, x j).2 - 0‖ ^ 2) * (1 / ‖(x i, x j).1 - (x i, x j).2‖) * ∏ k ∈ (univ.erase i).erase j, gg 1 (‖x k - 0‖ ^ 2)) volume
  simp only [mul_comm (gg _ _*gg _ _)] at this; simp only [mul_assoc] at this
  --> this : Integrable (fun x => 1 / ‖x i - x j‖ * (gg 1 (‖x i - 0‖ ^ 2) * (gg 1 (‖x j - 0‖ ^ 2) * …))) volume
  exact loc this (by unfold gg; fun_prop) (fun x => by unfold gg; positivity) k s
end
lemma pauli {ψ : Cf → ℝ} (h : mol.IsState ψ) {f : Space → ℝ} {c} (f1 : Integrable f) (f2 : HI (fun x => f x^2) c) : ∃ v≤2*c, HI (fun y => ∑ i, (∫ a, f a*ψ (ins i y a))^2) v := by
  obtain ⟨C,s,pa,n1⟩ := h; replace C := C.continuous
  --> s : HasCompactSupport ψ;  pa : mol.Allowed ψ;  n1 : ∫ (x : Fin 17 → Space), ψ x ^ 2 = 1
  --> C : Continuous ψ
  obtain ⟨M,m⟩ := C.bounded_above_of_compact_support s
  --> M : ℝ;  m : ∀ (x : Fin 17 → Space), ‖ψ x‖ ≤ M
  have N : HI (fun x => ψ x^2) 1 := ⟨.of_integral_ne_zero (by rw [n1]; simp),n1⟩
  let g i y := ∫ a, f a*ψ (ins i y a)
  have g1 i : Integrable (g i) := by simpa only [inss] using ((HI.of (loc0 C s f1 i)).sl i).1
  have g2 i : Integrable fun y => g i y^2 := by
    simp only [sq]; /-> ⊢ Integrable (fun y => g i y * g i y) volume -/ exact (g1 i).bdd_mul (g1 i).1 (.of_forall fun y => norm_integral_le_of_norm_le (f1.norm.mul_const M) (.of_forall fun a => by rw [norm_mul]; gcongr; /-> y : Fin 16 → Space;  a : Space  ⊢ ‖ψ (ins i y a)‖ ≤ M -/ apply m))
  let n i := ∫ y, g i y^2
  let P i (x : Cf) := f (x i)*∫ a, f a*ψ (Function.update x i a)
  have Pe i y a : P i (ins i y a)=f a*g i y := by simp only [P,g,inss,insu]
  have P1 i : HI (P i) _ := (insI i).2 (((HI.of f1).prod (.of (g1 i))).cg (fun _ => Pe ..) rfl)
  --> P1 : ∀ (i : Fin 17), HI (P i) ((∫ (x : Space), f x) * ∫ (x : Fin 16 → Space), g i x)
  have P2 i : HI (fun x => P i x^2) (c*n i) := (insI i).2 ((f2.prod (.of (g2 i))).cg (fun _ => by rw [Pe,mul_pow]) rfl)
  have L i := (memLp_two_iff_integrable_sq (P1 i).1.1).2 (P2 i).1
  --> L : ∀ (i : Fin 17), MemLp (P i) 2 volume
  have X i {F : Cf → ℝ} (l : MemLp F 2) : HI (fun x => P i x*F x) (∫ y, g i y*∫ a, f a*F (ins i y a)) := by
    have I : Integrable fun x => P i x*F x := (L i).integrable_mul l
    refine ⟨I,?_⟩; rw [← ((HI.of I).sl i).2]; /-> ⊢ ∫ (x : Fin 16 → Space), (fun y => ∫ (a : Space), P i (ins i y a) * F (ins i y a)) x = ∫ (y : Fin 16 → Space), … -/ simp only [Pe,mul_comm (f _) (g _ _),mul_assoc,integral_const_mul]
  have A i : HI (fun x => P i x*ψ x) (n i) := (X i ((memLp_two_iff_integrable_sq C.aestronglyMeasurable).2 N.1)).cg (fun _ => rfl) (by simp only [n,sq,g])
  have B (i j : Fin 17) (e : i.val<9 ↔ j.val<9) : HI (fun x => P i x*P j x) (if i=j then c*n i else 0) := by
    split_ifs with d
    --> d : i = j  ⊢ HI (fun x => P i x * P j x) (c * n i)
    · subst d; /-> e : ↑i < 9 ↔ ↑i < 9  ⊢ HI (fun x => P i x * P i x) (c * n i) -/ simpa only [sq] using P2 i
    --> d : ¬i = j  ⊢ HI (fun x => P i x * P j x) 0
    refine (X i (L j)).cg (fun _ => rfl) ?_
    --> ⊢ 0 = ∫ (y : Fin 16 → Space), g i y * ∫ (a : Space), f a * P j (ins i y a)
    suffices ∀ y, ∫ a, f a*P j (ins i y a)=0 by simp [this]
    intro y; rw [← funext (insu i y 0)]; generalize ins i y 0=x
    --> y : Fin 16 → Space;  x : Cf  ⊢ ∫ (a : Space), f a * P j (Function.update x i a) = 0
    let T a b := f a*f b*ψ (Function.update (Function.update x i a) j b)
    have t a b : T a b= -T b a := by
      have : Function.update (Function.update x i a) j b=Function.update (Function.update x i b) j a ∘ Equiv.swap i j := by
        ext1 k; simp only [Function.comp,Function.update_apply,Equiv.swap_apply_def]; /-> k : Fin 17  ⊢ (if k = j then b else if k = i then a else x k) = if (if k = i then j else if k = j then i else k) = j then a else if (if k = i then j else if k = j then i else k) = i then b else x (if k = i then j else if k = j then i else k) -/ split_ifs <;> first | rfl | omega
      simp only [T]; rw [this,pa i j d e]; /-> ⊢ f a * f b * -ψ (Function.update (Function.update x i b) j a) = -(f b * f a * ψ (Function.update (Function.update x i b) j a)) -/ ring
    have S := integral_integral_swap (f:=T) ((f1.mul_prod f1).mul_bdd (c:=M) (Continuous.aestronglyMeasurable (by fun_prop)) (.of_forall fun _ => m _))
    --> S : ∫ (x : Space), ∫ (y : Space), T x y ∂volume ∂volume = ∫ (y : Space), ∫ (x : Space), T x y ∂volume ∂volume
    conv_rhs at S => enter [2,b,2,a]; rw [t]
    --> S : ∫ (x : Space), ∫ (y : Space), T x y ∂volume ∂volume = ∫ (b : Space), ∫ (a : Space), -T b a ∂volume ∂volume
    simp only [integral_neg] at S
    --> S : ∫ (x : Space), ∫ (y : Space), T x y ∂volume ∂volume = -∫ (x : Space), ∫ (y : Space), T x y ∂volume ∂volume
    have Z : ∫ a, ∫ b, T a b=0 := by linarith
    simp only [T,mul_assoc,integral_const_mul] at Z
    --> Z : ∫ (a : Space), f a * ∫ (a_1 : Space), f a_1 * ψ (Function.update (Function.update x i a) j a_1) = 0
    simp only [P,Function.update_of_ne (Ne.symm d),mul_left_comm _ (f (x j)),integral_const_mul,Z,mul_zero]
  have c0 : 0≤c := f2.2 ▸ integral_nonneg fun _ => sq_nonneg _
  have K (T : Finset (Fin 17)) (e : ∀ i ∈ T, ∀ j ∈ T, i.val<9 ↔ j.val<9) : ∑ i ∈ T, n i≤c := by
    have := ((HI.sum T fun i _ => A i).mul (2*∑ i ∈ T, n i)).le ((N.mul ((∑ i ∈ T, n i)^2)).add (HI.sum T fun i hi => HI.sum T fun j hj => B i j (e i hi j hj))) fun x => by
      --> x : Cf
      --> ⊢ (2 * ∑ i ∈ T, n i) * ∑ i ∈ T, P i x * ψ x ≤ (∑ i ∈ T, n i) ^ 2 * ψ x ^ 2 + ∑ i ∈ T, ∑ i_1 ∈ T, P i x * P i_1 x
      rw [← sum_mul_sum,← sum_mul]; /-> ⊢ (2 * ∑ i ∈ T, n i) * ((∑ i ∈ T, P i x) * ψ x) ≤ (∑ i ∈ T, n i) ^ 2 * ψ x ^ 2 + (∑ i ∈ T, P i x) * ∑ j ∈ T, P j x -/ linarith [sq_nonneg ((∑ i ∈ T, n i)*ψ x-∑ i ∈ T, P i x)]
    --> this : (2 * ∑ i ∈ T, n i) * ∑ i ∈ T, n i ≤ (∑ i ∈ T, n i) ^ 2 * 1 + ∑ i ∈ T, ∑ i_1 ∈ T, if i = i_1 then c * n i else 0
    simp [← mul_sum] at this; /-> this : (2 * ∑ i ∈ T, n i) * ∑ i ∈ T, n i ≤ (∑ i ∈ T, n i) ^ 2 + c * ∑ i ∈ T, n i -/ nlinarith
  refine ⟨∑ i, n i,?_,HI.sum _ fun i _ => .of (g2 i)⟩
  --> ⊢ ∑ i, n i ≤ 2 * c
  rw [← sum_filter_add_sum_filter_not univ (fun i : Fin 17 => i.val<9),two_mul]
  --> ⊢ ∑ x with ↑x < 9, n x + ∑ x with ¬↑x < 9, n x ≤ c + c
  exact add_le_add (K _ (by decide)) (K _ (by decide))
lemma dist17 : ∀ᵐ x : Cf, ∀ i j, i≠j → x i≠x j := …  -- left out, as it's much like another proof
end
noncomputable section
open MeasureTheory Real Finset Numerics
def DD (p : ℕ) := ∑ k ∈ range nq, ∑ l ∈ range nq, qq p k*qq p l*KK (Numerics.sg p k+Numerics.sg p l) ((zq p k-zq p l)^2)
lemma ons {p} (o : OK p) (x : Cf) (n : ∀ i j, i≠j → x i≠x j) : ∑ i, PH p (x i)≤Vee x+DD p/2 := by
  have (i : Fin 17) : ∃ s>0, PH p (x i)=ph p s (x i) := by
    obtain ⟨s,h,e⟩ := exists_mem_eq_sup' (s:=WS p) (insert_nonempty ..) (ph p · (x i))
    --> s : ℝ;  h : s ∈ WS p;  e : ((WS p).sup' ⋯ fun x_1 => ph p x_1 (x i)) = ph p s (x i)
    refine ⟨s,?_,e⟩; rcases mem_insert.1 h with rfl|h; /-> h : 1000000 ∈ WS p;  e : ((WS p).sup' ⋯ fun x_1 => ph p x_1 (x i)) = ph p 1000000 (x i)  ⊢ 1000000 > 0 -/ norm_num
    --> h : s ∈ image (fun c => sw p c.1 c.2) (range nr ×ˢ range nz)  ⊢ s > 0
    obtain ⟨c,hc,rfl⟩ := mem_image.1 h; simp at hc; /-> c : ℕ × ℕ;  h✝ : sw p c.1 c.2 ∈ WS p;  e : ((WS p).sup' ⋯ fun x_1 => ph p x_1 (x i)) = ph p (sw p c.1 c.2) (x i);  h : sw p c.1 c.2 ∈ image (fun c => sw p c.1 c.2) (range nr ×ˢ range nz);  hc : c.1 < nr ∧ c.2 < nz  ⊢ sw p c.1 c.2 > 0 -/ exact (o.c _ hc.1 _ hc.2).1
  choose s s0 e using this
  --> s : Fin 17 → ℝ;  s0 : ∀ (i : Fin 17), s i > 0;  e : ∀ (i : Fin 17), PH p (x i) = ph p (s i) (x i)
  have K := Kpsd ((univ : Finset (Fin 17)).disjSum (range nq)) (Sum.elim (fun _ => -1) (qq p)) (Sum.elim s (Numerics.sg p)) (Sum.elim x fun k => ax (zq p k)) (by rintro (i|k) h; exact s0 i; /-> k : ℕ;  h : Sum.inr k ∈ univ.disjSum (range nq)  ⊢ 0 < Sum.elim s (sg p) (Sum.inr k) -/ exact (o.q k (by simpa using h)).2)
  --> K : 0 ≤ ∑ i ∈ univ.disjSum (range nq), ∑ j ∈ univ.disjSum (range nq), Sum.elim (fun x => -1) (qq p) i * Sum.elim (fun x => -1) (qq p) j * KK (Sum.elim s (sg p) i + Sum.elim s (sg p) j) (‖Sum.elim x (fun k => ax (zq p k)) i - Sum.elim x (fun k => ax (zq p k)) j‖ ^ 2)
  have a a b : ‖ax a-ax b‖^2=(a-b)^2 := by rw [nax]; /-> ⊢ (ax a).ofLp 0 ^ 2 + (ax a).ofLp 1 ^ 2 + ((ax a).ofLp 2 - b) ^ 2 = (a - b) ^ 2 -/ simp [ax]
  simp only [sum_disjSum,Sum.elim_inl,Sum.elim_inr,sum_add_distrib,a,sum_comm (s:=range nq) (t:=(univ : Finset (Fin 17))),norm_sub_rev (ax _) (x _),add_comm (Numerics.sg p _) (s _),neg_mul,mul_neg,one_mul,mul_one,neg_neg,sum_neg_distrib] at K
  --> K : 0 ≤ -(-∑ x_1, ∑ x_2, KK (s x_1 + s x_2) (‖x x_1 - x x_2‖ ^ 2) + ∑ y, ∑ x_1 ∈ range nq, qq p x_1 * KK (s y + sg p x_1) (‖x y - ax (zq p x_1)‖ ^ 2)) + (-∑ x_1, ∑ x_2 ∈ range nq, qq p x_2 * KK (s x_1 + sg p x_2) (‖x x_1 - ax (zq p x_2)‖ ^ 2) + ∑ x ∈ range nq, ∑ x_1 ∈ range nq, qq p x * qq p x_1 * KK (sg p x + sg p x_1) ((zq p x - zq p x_1) ^ 2))
  rw [tri _ fun i j => by rw [add_comm,norm_sub_rev]] at K
  --> K : 0 ≤ -(-(2 * ∑ i, ∑ j < i, KK (s i + s j) (‖x i - x j‖ ^ 2) + ∑ i, KK (s i + s i) (‖x i - x i‖ ^ 2)) + …) + …
  have L : ∑ i, ∑ j ∈ Iio i, KK (s i+s j) (‖x i-x j‖^2)≤Vee x := sum_le_sum fun i _ => sum_le_sum fun j h => KKle (add_pos (s0 i) (s0 j)) (norm_sub_pos_iff.2 (n i j (mem_Iio.1 h).ne'))
  simp only [sub_self,norm_zero,zero_pow two_ne_zero] at K
  --> K : 0 ≤ -(-(… + ∑ x, KK (s x + s x) 0) + …) + …
  simp only [e,ph,sum_sub_distrib,← sum_div,DD]; /-> ⊢ ∑ x_1, ∑ k ∈ range nq, qq p k * KK (s x_1 + sg p k) (‖x x_1 - ax (zq p k)‖ ^ 2) - (∑ i, KK (s i + s i) 0) / 2 ≤ Vee x + (∑ k ∈ range nq, ∑ l ∈ range nq, qq p k * qq p l * KK (sg p k + sg p l) ((zq p k - zq p l) ^ 2)) / 2 -/ linarith
lemma RFb {p ψ} (o : OK p) (h : mol.IsState ψ) (m) (w : Space → ℝ) (W : ℝ → ℝ) (mw : Measurable w) (cW : Continuous W) (e : ∀ t q, 0<q.1 → w (cyl t q)=W t) : ∃ v≤2*TH.I (fun t => W t^2)*tr p m, HI (fun y => 2*π*∑ l, RF p m fun i j => TH.I fun t => W t*MU p (fun a => ψ (ins l y a)) i j t) v := by
  choose f a b using fun k => testf o m k w W mw cW e
  --> f : ℕ → Space → ℝ
  --> a : ∀ (k : ℕ), HI (fun x => f k x ^ 2) ((2 * π * TH.I fun t => W t ^ 2) * ∑ j ∈ range nz, ∑ i ∈ range nr, FF p m k i j ^ 2 / vol p i j)
  --> b : ∀ (k : ℕ) (u : Space → ℝ), Continuous u → HI (fun x => f k x * u x) (2 * π * LF p m k fun i j => TH.I fun t => W t * MU p u i j t)
  choose v c d using fun k => pauli h (by simpa using (b k (fun _ => 1) continuous_const).1) (a k)
  --> v : ℕ → ℝ
  --> c : ∀ (k : ℕ), v k ≤ 2 * ((2 * π * TH.I fun t => W t ^ 2) * ∑ j ∈ range nz, ∑ i ∈ range nr, FF p m k i j ^ 2 / vol p i j)
  --> d : ∀ (k : ℕ), HI (fun y => ∑ i, (∫ (a : Space), f k a * ψ (ins i y a)) ^ 2) (v k)
  refine ⟨_,?_,(HI.sum (range (rk p m)) fun k _ => (d k).div (2*π)).cg (fun y => ?_) rfl⟩
  --> ⊢ ∑ i ∈ range (rk p m), v i / (2 * π) ≤ (2 * TH.I fun t => W t ^ 2) * tr p m
  · rw [tr,mul_sum]; refine sum_le_sum fun k _ => ?_; rw [div_le_iff₀ (by positivity)]; /-> k : ℕ;  x✝ : k ∈ range (rk p m)  ⊢ v k ≤ ((2 * TH.I fun t => W t ^ 2) * ∑ j ∈ range nz, ∑ i ∈ range nr, FF p m k i j ^ 2 / vol p i j) * (2 * π) -/ linarith [c k]
  --> y : Fin 16 → Space
  --> ⊢ (2 * π * …) = ∑ i ∈ range (rk p m), (∑ i_1, (∫ (a : Space), f i a * ψ (ins i_1 y a)) ^ 2) / (2 * π)
  · simp only [RF,mul_sum,sum_div]; rw [sum_comm]; refine sum_congr rfl fun k _ => sum_congr rfl fun l _ => ?_
    --> k : ℕ;  x✝¹ : k ∈ range (rk p m);  l : Fin 17;  x✝ : l ∈ univ
    --> ⊢ 2 * π * (LF p m k …) ^ 2 = (∫ (a : Space), f k a * ψ (ins l y a)) ^ 2 / (2 * π)
    rw [(b k (fun a => ψ (ins l y a)) (h.1.comp (insC l y)).continuous).2]; /-> ⊢ … = (2 * π * LF p m k fun i j => TH.I fun t => W t * MU p (fun a => ψ (ins l y a)) i j t) ^ 2 / (2 * π) -/ field_simp
def WW (x : Cf) : ℝ := ∑ i, 1/‖x i-!₂[0,0,-1.921]‖
lemma lower {p ψ} (o : OK p) (d : ∀ m<3, ∀ u, 0≤Qd p m u+RF p m u) (h2 : rk p 2=0) (h : mol.IsState ψ) : low p+nuclearRepulsion nuclei≤ mol.energy ψ+(1-ZZ p 1)*mean WW ψ := by
  have N : HI (fun x => ψ x^2) 1 := ⟨.of_integral_ne_zero (by rw [h.2.2.2]; simp),h.2.2.2⟩
  have c : Continuous fun x => ψ x^2 := h.1.continuous.pow 2
  have s : HasCompactSupport fun x => ψ x^2 := h.2.1.comp_left (g:=fun x : ℝ => x^2) (by simp)
  have K (v : Cf) : Integrable fun x => fderiv ℝ ψ x v^2/2 := by
    have := h.1.continuous_fderiv (by simp)
    --> this : Continuous (fderiv ℝ ψ)
    exact Continuous.integrable_of_hasCompactSupport (by fun_prop) ((h.2.1.fderiv_apply ℝ v).comp_left (g:=fun x : ℝ => x^2/2) (by simp))
  have V p i : Integrable fun x : Cf => Vn p (x i)*ψ x^2 := by
    simp only [Vn,sum_mul,mul_assoc]; /-> ⊢ Integrable (fun x => ∑ x_1 ∈ range 4, ZZ p x_1 * (1 / ‖x i - ax (zn x_1)‖ * ψ x ^ 2)) volume -/ exact integrable_finset_sum _ fun k _ => (loc1 c s _ i).const_mul _
  have W : HI (fun x => WW x*ψ x^2) (mean WW ψ) := ⟨by simp only [WW,sum_mul]; exact integrable_finset_sum _ fun i _ => loc1 c s _ i,rfl⟩
  have ke x : kinetic mol.mass ψ x = ∑ i, ∑ k, fderiv ℝ ψ x (Pi.single i (EuclideanSpace.single k 1))^2/2 := by simp [kinetic,mol,molecule]
  have E : HI (fun x => kinetic mol.mass ψ x+mol.potential x*ψ x^2) (mol.energy ψ) := by
    refine ⟨?_,rfl⟩; simp only [ke,pote,Vee,add_mul,sub_mul,sum_mul]
    --> ⊢ Integrable (fun x => ∑ i, ∑ k, (fderiv ℝ ψ x) (Pi.single i (EuclideanSpace.single k 1)) ^ 2 / 2 + (∑ x_1, ∑ i < x_1, 1 / ‖x x_1 - x i‖ * ψ x ^ 2 - ∑ i, Vn 2 (x i) * ψ x ^ 2 + nuclearRepulsion nuclei * ψ x ^ 2)) volume
    exact (integrable_finset_sum _ fun i _ => integrable_finset_sum _ fun k _ => K _).add (((integrable_finset_sum _ fun i _ => integrable_finset_sum _ fun j hj => loc2 c s (mem_Iio.1 hj).ne).sub (integrable_finset_sum _ fun i _ => V 2 i)).add (N.1.const_mul _))
  let F i (x : Cf) := ∑ k, fderiv ℝ ψ x (Pi.single i (EuclideanSpace.single k 1))^2/2+VV p (x i)*ψ x^2
  have I i : HI (F i) (∫ x, F i x) := .of <| by
    --> i : Fin 17  ⊢ Integrable (F i) volume
    simp only [F,VV,sub_mul]
    --> ⊢ Integrable (fun x => ∑ k, (fderiv ℝ ψ x) (Pi.single i (EuclideanSpace.single k 1)) ^ 2 / 2 + (PH p (x i) * ψ x ^ 2 - Vn p (x i) * ψ x ^ 2 - mu p * ψ x ^ 2)) volume
    exact (integrable_finset_sum _ fun k _ => K _).add ((((((PHc p).comp (continuous_apply i)).mul c).integrable_of_hasCompactSupport s.mul_left).sub (V p i)).sub (N.1.const_mul _))
  have A := (HI.sum univ fun i _ => I i).ae ((E.add (W.mul (1-ZZ p 1))).add (N.mul (DD p/2-17*mu p-nuclearRepulsion nuclei))) (dist17.mono fun x n => by
    --> x : Cf;  n : ∀ (i j : Fin 17), i ≠ j → x i ≠ x j
    --> ⊢ ∑ i, F i x ≤ kinetic mol.mass ψ x + mol.potential x * ψ x ^ 2 + (1 - ZZ p 1) * (WW x * ψ x ^ 2) + (DD p / 2 - 17 * mu p - nuclearRepulsion nuclei) * ψ x ^ 2
    have e y : Vn p y=Vn 2 y-(1-ZZ p 1)*(1/‖y-!₂[0,0,-1.921]‖) := by
      have a k (n : k≠1) : ZZ p k=ZZ 2 k := by simp [ZZ,n]
      have b : ZZ 2 1=1 := by simp [ZZ]
      have c : ax (zn 1)=!₂[0,0,-1.921] := by simp [ax,zn]
      simp [Vn,sum_range_succ,a,b,c]; /-> ⊢ ZZ 2 0 * ‖y - ax (zn 0)‖⁻¹ + ZZ p 1 * ‖y - !₂[0, 0, -1.921]‖⁻¹ + ZZ 2 2 * ‖y - ax (zn 2)‖⁻¹ + ZZ 2 3 * ‖y - ax (zn 3)‖⁻¹ = ZZ 2 0 * ‖y - ax (zn 0)‖⁻¹ + ‖y - !₂[0, 0, -1.921]‖⁻¹ + ZZ 2 2 * ‖y - ax (zn 2)‖⁻¹ + ZZ 2 3 * ‖y - ax (zn 3)‖⁻¹ - (1 - ZZ p 1) * ‖y - !₂[0, 0, -1.921]‖⁻¹ -/ ring
    simp only [F,ke,pote,VV,e,WW,sum_add_distrib,← sum_mul,sum_sub_distrib,← mul_sum,sum_const,card_univ,Fintype.card_fin,nsmul_eq_mul]
    --> ⊢ ∑ x_1, ∑ k, (fderiv ℝ ψ x) (Pi.single x_1 (EuclideanSpace.single k 1)) ^ 2 / 2 + (∑ x_1, PH p (x x_1) - (∑ x_1, Vn 2 (x x_1) - (1 - ZZ p 1) * ∑ i, 1 / ‖x i - !₂[0, 0, -1.921]‖) - ↑17 * mu p) * ψ x ^ 2 ≤ ∑ x_1, ∑ k, (fderiv ℝ ψ x) (Pi.single x_1 (EuclideanSpace.single k 1)) ^ 2 / 2 + (Vee x - ∑ x_1, Vn 2 (x x_1) + nuclearRepulsion nuclei) * ψ x ^ 2 + (1 - ZZ p 1) * ((∑ i, 1 / ‖x i - !₂[0, 0, -1.921]‖) * ψ x ^ 2) + …
    push_cast; /-> ⊢ … + (… - 17 * mu p) * ψ x ^ 2 ≤ … -/ linear_combination ψ x^2*ons o x n)
  --> A : ∑ i, ∫ (x : Cf), F i x ≤ mol.energy ψ + (1 - ZZ p 1) * mean WW ψ + (DD p / 2 - 17 * mu p - nuclearRepulsion nuclei) * 1
  obtain ⟨v0,a0,b0⟩ := RFb o h 0 (fun _ => 1) (fun _ => 1) (by fun_prop) (by fun_prop) (by simp)
  --> v0 : ℝ;  a0 : v0 ≤ (2 * TH.I fun t => 1 ^ 2) * tr p 0
  --> b0 : HI (fun y => 2 * π * ∑ l, RF p 0 fun i j => TH.I fun t => 1 * MU p (fun a => ψ (ins l y a)) i j t) v0
  obtain ⟨v1,a1,b1⟩ := RFb o h 1 (fun x => x 0/(rz x).1) cos (by unfold rz; fun_prop) (by fun_prop) (fun t q h => by rw [rzc t h]; /-> t : ℝ;  q : ℝ × ℝ;  h : 0 < q.1  ⊢ (cyl t q).ofLp 0 / q.1 = cos t -/ simp [cyl,h.ne'])
  --> v1 : ℝ;  a1 : v1 ≤ (2 * TH.I fun t => cos t ^ 2) * tr p 1
  --> b1 : HI (fun y => 2 * π * ∑ l, RF p 1 fun i j => TH.I fun t => cos t * MU p (fun a => ψ (ins l y a)) i j t) v1
  obtain ⟨v2,a2,b2⟩ := RFb o h 1 (fun x => x 1/(rz x).1) sin (by unfold rz; fun_prop) (by fun_prop) (fun t q h => by rw [rzc t h]; /-> t : ℝ;  q : ℝ × ℝ;  h : 0 < q.1  ⊢ (cyl t q).ofLp 1 / q.1 = sin t -/ simp [cyl,h.ne'])
  --> v2 : ℝ;  a2 : v2 ≤ (2 * TH.I fun t => sin t ^ 2) * tr p 1
  --> b2 : HI (fun y => 2 * π * ∑ l, RF p 1 fun i j => TH.I fun t => sin t * MU p (fun a => ψ (ins l y a)) i j t) v2
  have B := ((b0.add ((b1.add b2).mul 2)).mul (-1)).ae (HI.sum univ fun i _ => (I i).sl i) ((ae_all_iff.2 fun i => ((insI i).1 (I i)).1.prod_left_ae).mono fun y hy => by
    --> y : Fin 16 → Space;  hy : ∀ (i : Fin 17), Integrable (fun x => F i (ins i (x, y).2 (x, y).1)) volume
    --> ⊢ -1 * ((2 * π * ∑ l, RF p 0 fun i j => TH.I fun t => 1 * MU p (fun a => ψ (ins l y a)) i j t) + 2 * ((2 * π * ∑ l, RF p 1 fun i j => TH.I fun t => cos t * MU p (fun a => ψ (ins l y a)) i j t) + 2 * π * ∑ l, RF p 1 fun i j => TH.I fun t => sin t * MU p (fun a => ψ (ins l y a)) i j t)) ≤ ∑ i, ∫ (a : Space), F i (ins i y a)
    refine le_trans (le_of_eq ?_) (sum_le_sum fun i _ => oneB o d h2 (u:=fun a => ψ (ins i y a)) (h.1.comp (insC i y)) (fun a => by simp only [F,pdN (h.1.differentiable (by simp)),inss,insu]) (hy i))
    --> ⊢ … = ∑ i, -(2 * π) * RT p (MU p fun a => ψ (ins i y a))
    simp only [RT,fcs,fsn,← mul_sum,sum_add_distrib,Int.cast_zero,Int.cast_one,zero_mul,one_mul,cos_zero]; /-> ⊢ -1 * ((2 * π * ∑ x, RF p 0 fun i j => TH.I fun t => MU p (fun a => ψ (ins x y a)) i j t) + …) = -(2 * π) * ((∑ x, RF p 0 fun i j => TH.I fun t => MU p (fun a => ψ (ins x y a)) i j t) + 2 * ((∑ l, RF p 1 fun i j => TH.I fun t => cos t * MU p (fun a => ψ (ins l y a)) i j t) + ∑ l, RF p 1 fun i j => TH.I fun t => sin t * MU p (fun a => ψ (ins l y a)) i j t)) -/ ring)
  --> B : -1 * (v0 + 2 * (v1 + v2)) ≤ ∑ i, ∫ (x : Cf), F i x
  have t : TH.I (fun t => cos t^2)+TH.I (fun t => sin t^2)=1 := by rw [← Sg.add _ (by fun_prop) (by fun_prop)]; /-> ⊢ (TH.I fun x => cos x ^ 2 + sin x ^ 2) = 1 -/ simp [Sg.const]
  rw [Sg.const] at a0; unfold DD at A; unfold low
  --> A : ∑ i, ∫ (x : Cf), F i x ≤ … + ((∑ k ∈ range nq, ∑ l ∈ range nq, qq p k * qq p l * KK (sg p k + sg p l) ((zq p k - zq p l) ^ 2)) / 2 - 17 * mu p - nuclearRepulsion nuclei) * 1
  --> a0 : v0 ≤ 2 * 1 ^ 2 * tr p 0
  --> ⊢ 17 * mu p - 2 * (tr p 0 + 2 * tr p 1) - (∑ k ∈ range nq, ∑ l ∈ range nq, qq p k * qq p l * KK (sg p k + sg p l) ((zq p k - zq p l) ^ 2)) / 2 + nuclearRepulsion nuclei ≤ …
  linear_combination A+B+a0+2*a1+2*a2+4*tr p 1*t
lemma fin (f : Facts) {a b : ℝ} (ha : a<(low 0-upp)/11) (hb : (upp-low 1)/3.0<b) : Claim a ∧ ¬Claim b := by
  obtain ⟨f0,f1,f2,f3,f4,f5,f6,-,f8,f9,-⟩ := f
  --> f0 : 0 < nr ∧ 0 < nz
  --> f1 : ∀ p < 2, rr p 0 = 0 ∧ 0 < far p ∧ far p < rr p nr ∧ (∀ k < 4, zz p 0 + far p < zn k ∧ zn k + far p < zz p nz) ∧ mu p + KK 2000000 0 / 2 + ∑ k ∈ range 4, max (ZZ p k) 0 / far p < 0
  --> f2 : ∀ p < 2, ∀ i < nr, rr p i < rr p (i + 1) ∧ 0 ≤ rr p i
  --> f3 : ∀ p < 2, ∀ j < nz, zz p j < zz p (j + 1);  f4 : ∀ p < 2, ∀ k < nq, 0 ≤ qq p k ∧ 0 < sg p k
  --> f5 : ∀ p < 2, ∀ i < nr, ∀ j < nz, 0 < sw p i j ∧ 0 < kr p i j ∧ 0 < kz p i j ∧ 0 < xr p i j ∧ 0 < xz p i j
  --> f6 : (∀ p < nb, 0 < al p) ∧ ∀ i < 17, 0 < nn i;  f8 : ∀ p < 2, rk p 2 = 0
  --> f9 : ∀ p < 2, ∀ m < 3, ∀ j < nz, psd (nr + rk p m + (nr + rk p m)) fun a b => MM p m j a b
  have L p (h : p<2) ψ := lower (ψ:=ψ) ⟨f2 p h,f3 p h,f4 p h,f5 p h,f1 p h⟩ (fun m hm => disc f0.1 f0.2 (f9 p h m hm)) (f8 p h)
  --> L : ∀ p < 2, ∀ (ψ : (Fin 17 → Space) → ℝ), mol.IsState ψ → low p + nuclearRepulsion nuclei ≤ mol.energy ψ + (1 - ZZ p 1) * mean WW ψ
  have L0 := L 0 (by omega); have L1 := L 1 (by omega)
  --> L0 : ∀ (ψ : (Fin 17 → Space) → ℝ), mol.IsState ψ → low 0 + nuclearRepulsion nuclei ≤ mol.energy ψ + (1 - ZZ 0 1) * mean WW ψ
  --> L1 : ∀ (ψ : (Fin 17 → Space) → ℝ), mol.IsState ψ → low 1 + nuclearRepulsion nuclei ≤ mol.energy ψ + (1 - ZZ 1 1) * mean WW ψ
  rw [show 1-ZZ 0 1=11 by norm_num [ZZ]] at L0
  --> L0 : ∀ (ψ : (Fin 17 → Space) → ℝ), mol.IsState ψ → low 0 + nuclearRepulsion nuclei ≤ mol.energy ψ + 11 * mean WW ψ
  rw [show 1-ZZ 1 1= -3.0 by norm_num [ZZ]] at L1
  --> L1 : ∀ (ψ : (Fin 17 → Space) → ℝ), mol.IsState ψ → low 1 + nuclearRepulsion nuclei ≤ mol.energy ψ + -3.0 * mean WW ψ
  rw [div_lt_iff₀ (by norm_num)] at hb
  --> hb : upp - low 1 < b * 3.0
  have B : BddBelow (mol.energy '' {ψ | mol.IsState ψ}) := ⟨(300*low 0+1100*low 1)/1400+nuclearRepulsion nuclei,by rintro _ ⟨ψ,h,rfl⟩; /-> ψ : (Fin 17 → Space) → ℝ;  h : ψ ∈ {ψ | mol.IsState ψ}  ⊢ (300 * low 0 + 1100 * low 1) / 1400 + nuclearRepulsion nuclei ≤ mol.energy ψ -/ linarith [L0 ψ h,L1 ψ h]⟩
  have U : mol.groundEnergy≤upp+nuclearRepulsion nuclei := le_of_forall_gt fun U h => by
    --> U : ℝ;  h : upp + nuclearRepulsion nuclei < U  ⊢ mol.groundEnergy < U
    obtain ⟨ψ,h,k⟩ := upper f6.1 f6.2 h; /-> ψ : (Fin 17 → Space) → ℝ;  h : mol.IsState ψ;  k : mol.energy ψ < U -/ exact (csInf_le B ⟨ψ,h,rfl⟩).trans_lt k
  obtain ⟨χ,hχ,-⟩ := upper f6.1 f6.2 (lt_add_one _)
  --> χ : (Fin 17 → Space) → ℝ;  hχ : mol.IsState χ
  let S := {a | ∃ ε>0, ∀ ψ, mol.IsState ψ → mol.energy ψ≤ mol.groundEnergy+ε → a≤ mean WW ψ}
  have A : a ∈ S := ⟨low 0-upp-11*a,by linarith,fun ψ h k => by linarith [L0 ψ h]⟩
  have C : ∀ c ∈ S, c≤(upp-low 1)*100/300 := by
    rintro c ⟨e,e0,h⟩; refine le_of_forall_pos_le_add fun d d0 => ?_
    --> c e : ℝ;  e0 : e > 0
    --> h : ∀ (ψ : (Fin 17 → Space) → ℝ), mol.IsState ψ → mol.energy ψ ≤ mol.groundEnergy + e → c ≤ mean WW ψ
    --> d : ℝ;  d0 : 0 < d  ⊢ c ≤ (upp - low 1) * 100 / 300 + d
    obtain ⟨_,⟨ψ,s,rfl⟩,l⟩ := exists_lt_of_csInf_lt (s:=mol.energy '' {ψ | mol.IsState ψ}) ⟨_,χ,hχ,rfl⟩ (lt_add_of_pos_right mol.groundEnergy (lt_min e0 d0))
    --> ψ : (Fin 17 → Space) → ℝ;  s : ψ ∈ {ψ | mol.IsState ψ};  l : mol.energy ψ < mol.groundEnergy + min e d
    linarith [h ψ s (by linarith [min_le_left e d]),L1 ψ s,min_le_right e d]
  refine ⟨le_csSup ⟨_,C⟩ A,fun (h : b≤ sSup S) => ?_⟩
  --> h : b ≤ sSup S  ⊢ False
  linarith [csSup_le ⟨a,A⟩ C]
end

theorem main : Facts → Claim (3.149) ∧ ¬Claim (13.2648) :=
  fun f => fin f f.2.2.2.2.2.2.2.1.1 f.2.2.2.2.2.2.2.1.2
```
